# Entropy of acyclic orientations of the king's graph: bounds proved in Lean

## Problem

In the king's graph on an L by L board, two squares are joined by a bond if they share a side or a corner. Let N(L) be the number of ways to give each bond a direction so that there is no directed cycle. The number is the entropy per square: the limit of log N(L) / L², with the natural logarithm.

## Result

The exact value is between 1.74759465 and 1.747596621632. The gap is 0.00011% of its size. The lower bound is probabilistic: some of the numerical facts use random numbers, and the proof shows that the chance of a false bound passing is at most 10⁻⁹.

## The claim in Lean 4

```lean
import Mathlib

namespace Problem

noncomputable section

abbrev Site := ℤ × ℤ

def square (L : ℕ) : Finset Site := Finset.Ico (0 : ℤ) L ×ˢ Finset.Ico (0 : ℤ) L

def steps : Finset Site := {(1, 0), (0, 1), (1, 1), (1, -1)}

/-- `fromRel` makes the relation symmetric. -/
def grid (L : ℕ) : SimpleGraph (square L) := SimpleGraph.fromRel fun x y => y.val - x.val ∈ steps

/-- `arrow x y` says that the bond between `x` and `y` points to `y`. -/
def count (L : ℕ) : ℕ :=
  Nat.card {arrow : square L → square L → Prop //
    (∀ x y, (grid L).Adj x y ↔ arrow x y ∨ arrow y x) ∧ ∀ x, ¬Relation.TransGen arrow x x}

end

end Problem

noncomputable def value : ℝ :=
  Filter.limsup (fun L : ℕ => Real.log (Problem.count L) / (L : ℝ) ^ 2) Filter.atTop

def Lower (b : ℝ) : Prop := b ≤ value

def Upper (b : ℝ) : Prop := value ≤ b
```

## Numerical facts for the lower bound

These assertions were checked in ball arithmetic. The proof assumes them, as the proposition `Facts` about exact real numbers, with their definitions in the namespace `Numerics`. A body of `...` stands for an array in the certificate.

```python
from chance import *
# Importance-sampled paths of a two-stack machine over a strip of width W, driven by two blocks of H rows of noise.
bits = 64
def dims(i: Nat) -> Nat: ...
def gg(t: Nat, j: Nat) -> Nat: ...
def rep(m: Nat, i: Nat) -> Nat: ...
def km(i: Nat, m: Nat) -> Nat: ...
def kt(i: Nat, t: Nat) -> Nat: ...
def kl(i: Nat, l: Nat) -> Nat: ...
def kb(b: Nat, i: Nat) -> Nat: ...
def hx(m: Nat, t: Nat) -> Nat: ...
def et(o: Nat, b: Nat) -> Nat: ...

# How tr and uw are computed doesn't matter to the proof.
def sweeps(k: Nat, t: Nat, e: Nat) -> Nat:
    return e if k == 0 or e % 65536 == 1 or kt(5 - k, t) == 255 else sweeps(k - 1, t, e - e % 65536 + et(0, km(2, e % 65536) + kt(5 - k, t)))
def cold(m: Nat, t: Nat, o: Nat) -> Nat: return sweeps(4, t, et(o, km(2, m) + kt(0, t))) if km(1, m) == kt(6, t) else 1
@table(dims(0), 7)
def hot(b: Nat, o: Nat) -> Nat: return cold(kb(b, 3), kb(b, 4), o)
MH = dims(1)
def ix(m: Nat, t: Nat) -> Nat: return hx(m, t) if m < MH else 0
def tr(m: Nat, t: Nat, o: Nat) -> Nat:
    b = ix(m, t)
    return cold(m, t, o) if b == 0 else hot(b, o)
def nm(m: Nat, t: Nat, o: Nat) -> Nat: return tr(m, t, o) % 65536
def nt(m: Nat, t: Nat, o: Nat) -> Nat: return tr(m, t, o) // 65536 % 512
def five(m: Nat, t: Nat, i: Nat) -> Nat: return rep(m, 0 if i == 0 else 4 + i if i < 4 else 7 + gg(t, 0))
def seek(k: Nat, c: Nat, m: Nat, t: Nat) -> Nat:
    return 12 if k == 0 else k - 1 if rep(m, k - 1 if k < 8 else 7 + gg(t, k - 8)) == c else seek(k - 1, c, m, t)
def uw(c: Nat, m: Nat, t: Nat, o: Nat) -> Nat:
    k = seek(12, five(m, t, 0 if 4 <= o else 4 if o == 3 else o) if c == rep(m, 7) and o != 0 else c, m, t)
    g = gg(nt(m, t, o), k % 5)
    return 17 + g if k < 5 and 5 <= g else rep(nm(m, t, o), g if k < 5 else 0 if k == 5 else 5 if k == 6 else k)
def U(m: Nat, t: Nat, o: Nat, i: Nat) -> Nat: return uw(rep(m, i), m, t, o)

assert all(rep(0, i) == i and all(rep(m, i) < 17 for m in range(65536)) for i in range(17))
assert all(nm(m, t, o) == 1 or (m != 1
    and all(five(m, t, i) != five(m, t, j) or (i == j + 4 and o < 4) for i in range(5) for j in range(i))
    and all(U(m, t, o, j) == (rep(nm(m, t, o), gg(nt(m, t, o), j)) if gg(nt(m, t, o), j) < 5 else 17 + gg(nt(m, t, o), j))
        and U(m, t, o, 7 + gg(t, j)) == rep(nm(m, t, o), 7 + j) for j in range(5))
    and U(m, t, o, 5) == rep(nm(m, t, o), 0) and U(m, t, o, 6) == rep(nm(m, t, o), 5)
    and (o != 1 or U(m, t, o, 7) == U(m, t, o, 5)) and (not (o == 2 or o == 5) or U(m, t, o, 7) == U(m, t, o, 6))
    and (not (o == 3 or o == 6) or U(m, t, o, 7) == U(m, t, o, 7 + gg(t, 0))) and (not 4 <= o or U(m, t, o, 7) == U(m, t, o, 0)))
    for m in range(65536) for t in range(512) for o in range(7))

# The policy, which doesn't matter to the proof either.
def dl(a: Nat, t: Nat) -> Nat: ...
def xc(a: Nat, i: Nat) -> Nat: ...
def alive(p: Nat, r: Nat) -> Nat: ...
def Ad(i: Nat) -> Nat: ...
def Yd(i: Nat) -> Nat: ...
def find(s: Nat, b: Nat, x: Nat, k: Nat) -> Nat:
    return b if s == 0 else find(s // 2, b + s if (kt(8, b + s) if k == 0 else km(5, b + s) if k == 1 else kb(b + s, 0)) <= x else b, x, k)
@table(kt(8, 511))
def XL(x: Nat) -> Nat:
    t = find(256, 0, x, 0)
    n = kl(0, kt(6, t))
    return sum(xc(kl(1, kt(5, t)) + (x - kt(8, t)) // n, i) * Ad(kt(7, t) + i * n + (x - kt(8, t)) % n) for i in range(kl(0, kt(5, t)))) // 1048576
def ydot(n: Nat, p: Nat, r: Nat, s: Nat) -> Nat: return s // 16777216 if n == 0 else ydot(n - 1, p - 1, r, s + Yd(p) * Yd(p) * xc(r, n - 1))
def yr(m: Nat, r: Nat, i: Nat) -> Nat: return ydot(kl(0, km(1, m)), km(4, m) + (i + 1) * kl(0, km(1, m)) - 1, r, 0)
@table(km(5, MH))
def YR(x: Nat) -> Nat:
    m = find(32768, 0, x, 1)
    return yr(m, kl(1, km(1, m)) + (x - km(5, m)) // kl(0, km(0, m)), (x - km(5, m)) % kl(0, km(0, m)))
def dot(n: Nat, p: Nat, q: Nat, s: Nat) -> Nat: return s if n == 0 else dot(n - 1, p + 1, q + 1, s + XL(p) * YR(q))
def dot2(n: Nat, p: Nat, m: Nat, r: Nat, s: Nat) -> Nat:
    return s if n == 0 else dot2(n - 1, p, m, r, s if XL(p + n - 1) < 64 else s + XL(p + n - 1) * yr(m, r, n - 1))
W = 1 + dims(2)
H = 1 + dims(3)
def wt(e: Nat, a: Nat, r: Nat, i: Nat) -> Nat:
    m = e % 65536
    t = e // 65536
    n = kl(0, kt(6, t))
    p = kt(8, t) + (a - kl(1, kt(5, t))) * n
    return (0 if m == 1 or dl(a, t) == 8191 or alive(km(3, m), r) == 0 or (i == 0 and t != 0) or (i + 1 == W and m != 0)
        else 1 + (dot(n, p, km(5, m) + (r - kl(1, km(1, m))) * n, 0) if m < MH else dot2(n, p, m, r, 0)) // 4096)
def cuts(m: Nat, t: Nat, a: Nat, r: Nat, i: Nat, k: Nat) -> Nat:
    w1 = wt(tr(m, t, 6), a, r, i)
    w2 = w1 + wt(tr(m, t, 5), a, r, i)
    w3 = w2 + wt(tr(m, t, 4), a, r, i)
    w4 = w3 + wt(tr(m, t, 3), a, r, i)
    w5 = w4 + wt(tr(m, t, 2), a, r, i)
    w6 = w5 + wt(tr(m, t, 1), a, r, i)
    s = 9223372036854775807 // (w6 + wt(tr(m, t, 0), a, r, i))
    def c(u: Nat, v: Nat) -> Nat: return ((u if k == 0 else v) * s // 4398046511104 + 1) // 2
    return c(w1, w4) + 2097152 * (c(w2, w5) + 2097152 * c(w3, w6))
@table(2 * kb(8191, 0))
def TH(x: Nat) -> Nat:
    b = find(4096, 0, x // 2, 2)
    y = x // 2 - kb(b, 0)
    return cuts(kb(b, 3), kb(b, 4), kl(1, km(0, kb(b, 3))) + y // kb(b, 1), kl(1, kt(5, kb(b, 4))) + y % kb(b, 1), 1, x % 2)

# The option that x selects, plus 8 times the number of x that select it.
def pick(c1: Nat, c2: Nat, c3: Nat, c4: Nat, c5: Nat, c6: Nat, x: Nat) -> Nat:
    return (6 + 8 * (c1 - 0) if x < c1 else 5 + 8 * (c2 - c1) if x < c2 else 4 + 8 * (c3 - c2) if x < c3 else 3 + 8 * (c4 - c3) if x < c4
        else 2 + 8 * (c5 - c4) if x < c5 else 1 + 8 * (c6 - c5) if x < c6 else 0 + 8 * (1048576 - c6))
def out(i: Nat, e: Nat, a: Nat, c: Nat) -> Nat:
    return 0 if i + 1 == W and e % 65536 != 0 else e % 33554432 + 33554432 * (dl(a, e // 65536 % 512) % 8192) + 274877906944 * c
def cnt(e: Nat) -> Nat: return e // 274877906944
def step(i: Nat, e: Nat, f: Nat, g: Nat, x: Nat) -> Nat:
    m = e % 65536
    t = f // 65536 % 512
    a = e // 33554432 % 8192
    r = 0 if i + 1 == W else g // 33554432 % 8192
    b = 0 if i == 0 or i + 1 == W else ix(m, t)
    k = 2 * (kb(b, 0) + a * kb(b, 1) + r - kb(b, 2))
    u = cuts(m, t, a, r, i, 0) if b == 0 else TH(k)
    v = cuts(m, t, a, r, i, 1) if b == 0 else TH(k + 1)
    p = pick(u % 2097152, u // 2097152 % 2097152, u // 4398046511104, v % 2097152, v // 2097152 % 2097152, v // 4398046511104, x)
    return out(i, tr(m, t, p % 8), a, p // 8)

# With noise blocks x and y, pass 0 runs x from the empty row, pass 1 continues with y, pass 2 runs y from the empty row, and pass 3 continues with x.
def trial(d: Draw) -> Real:
    @table(4, W * H + W + 1)
    def E(k: Nat, n: Nat) -> Nat:
        i = (n - W - 1) % W
        return ((0 if k % 2 == 0 else E(k - 1, W * H + n)) if n <= W else
            step(i, 0 if i == 0 else E(k, n - 1), E(k, n - 1 - 2 * i), E(k, n - 1 - (2 * i + 1)), randint(d, (k + 1) // 2 % 2 * (W * H) + (n - W - 1), 1048576)))
    def w(k: Nat) -> Real: return prod(real(cnt(E(k, n + 1 + W))) for n in range(W * H))
    return (W * H * log(1048576) - log(w(1) * w(3)) / 2 if all(cnt(E(k, n + 1 + W)) != 0 for k in range(4) for n in range(W * H))
        and all(E(1, W * H + W - j) == E(2, W * H + W - j) and E(3, W * H + W - j) == E(0, W * H + W - j) for j in range(W + 1)) else 0)

assert 1.74759465 <= show((trial(draw) - log(1000000000)) / (W * H))
```

The certificate's arrays, by value or by size: dims = [475, 779, 4199999, 115]; gg: 512 × 5; rep: 65536 × 17; km: 6 × 65536; kt: 9 × 512; kl = [[11, 32, 18, 32, 32, 32, 32, 10, 16], [0, 17, 1011, 1039, 2290, 2895, 3089, 3532, 3596]]; kb: 8192 × 5; hx: 779 × 512; et: 7 × 362100; dl: 4039 × 512; xc: 4039 × 32; alive: 89 × 4039; Ad: 243223; Yd: 18659097.

The calls to `show` printed:

```text
[1.747594789551693753200390 +/- 9.08e-18]
```

Some assertions are random. `Passes d` says that those hold for a draw `d` of independent uniform numbers, whose law is `Chance.law`. Of them, `Facts` says only that they hold with probability above 10⁻⁹.

## Proof for the lower bound

Comments that start with `-->` or `/->` are Lean's own output: what is new in the first goal and its hypotheses before the next tactic, apart from very long entries. In them, … is a subterm that hasn't changed since that goal or hypothesis was last shown.

```lean
section -- B.Arr

/-! Regions of a hyperplane arrangement, and deletion-restriction. -/
namespace AO
open Problem Filter Topology

abbrev V := Site → ℝ

/-- `G` is the subspace `K` with finitely many hyperplanes `v p = v q` removed. -/
inductive Arr (K : Submodule ℝ V) : Set V → Prop
  | base : Arr K K
  | cut {G} (p q : Site) : Arr K G → Arr K (G ∩ {v | v p ≠ v q})

def hyp (p q : Site) : Submodule ℝ V where
  carrier := {v | v p = v q}
  add_mem' := by simp +contextual
  zero_mem' := rfl
  smul_mem' := by simp +contextual

@[simp] theorem mem_hyp {p q : Site} {v : V} : v ∈ hyp p q ↔ v p = v q := Iff.rfl

def Seg (G : Set V) (v w : V) : Prop := ∀ t : ℝ, 0 ≤ t → t ≤ 1 → (1 - t) • v + t • w ∈ G

noncomputable def NC (G : Set V) : ℕ := (Seg G '' G).ncard

variable {K : Submodule ℝ V} {G G' : Set V} {u v w : V} {p q : Site}

theorem Seg.refl (h : v ∈ G) : Seg G v v := fun t _ _ => by simpa [← add_smul] using h
theorem Seg.symm (h : Seg G v w) : Seg G w v := fun t a b => by
  --> ⊢ (1 - t) • w + t • v ∈ G
  simpa [add_comm] using h (1 - t) (by linarith) (by linarith)
theorem Seg.mem (h : Seg G v w) : w ∈ G := by simpa using h 1 zero_le_one le_rfl

theorem root (h : (v p - v q) * (w p - w q) ≤ 0) :
    ∃ t : ℝ, 0 ≤ t ∧ t ≤ 1 ∧ ((1 - t) • v + t • w) p = ((1 - t) • v + t • w) q := by
  have : (0 : ℝ) ∈ segment ℝ (v p - v q) (w p - w q) := by
    rw [segment_eq_uIcc, Set.mem_uIcc]; rw [mul_nonpos_iff] at h; /-> h : 0 ≤ v p - v q ∧ w p - w q ≤ 0 ∨ v p - v q ≤ 0 ∧ 0 ≤ w p - w q  ⊢ v p - v q ≤ 0 ∧ 0 ≤ w p - w q ∨ w p - w q ≤ 0 ∧ 0 ≤ v p - v q -/ tauto
  rw [segment_eq_image] at this
  --> this : 0 ∈ (fun θ => (1 - θ) • (v p - v q) + θ • (w p - w q)) '' Set.Icc 0 1
  obtain ⟨t, ⟨a, b⟩, e⟩ := this
  --> t : ℝ;  e : (fun θ => (1 - θ) • (v p - v q) + θ • (w p - w q)) t = 0;  a : 0 ≤ t;  b : t ≤ 1
  exact ⟨t, a, b, by simp at e ⊢; /-> e : (1 - t) * (v p - v q) + t * (w p - w q) = 0  ⊢ (1 - t) * v p + t * w p = (1 - t) * v q + t * w q -/ linarith⟩

theorem seg_cut : Seg (G ∩ {v | v p ≠ v q}) v w ↔ Seg G v w ∧ 0 < (v p - v q) * (w p - w q) := by
  refine ⟨fun h => ⟨fun t a b => (h t a b).1, ?_⟩, fun ⟨h, e⟩ t a b => ⟨h t a b, fun c => ?_⟩⟩
  --> h : Seg (G ∩ {v | v p ≠ v q}) v w  ⊢ 0 < (v p - v q) * (w p - w q)
  · by_contra! c
    --> c : (v p - v q) * (w p - w q) ≤ 0  ⊢ False
    obtain ⟨t, a, b, e⟩ := root c
    --> t : ℝ;  a : 0 ≤ t;  b : t ≤ 1;  e : ((1 - t) • v + t • w) p = ((1 - t) • v + t • w) q
    exact (h t a b).2 e
  --> x✝ : Seg G v w ∧ 0 < (v p - v q) * (w p - w q);  t : ℝ;  a : 0 ≤ t;  b : t ≤ 1;  h : Seg G v w
  --> e : 0 < (v p - v q) * (w p - w q);  c : ((1 - t) • v + t • w) p = ((1 - t) • v + t • w) q  ⊢ False
  · simp at c
    --> c : (1 - t) * v p + t * w p = (1 - t) * v q + t * w q
    rcases a.eq_or_lt with rfl | a
    --> a : 0 ≤ 0;  b : 0 ≤ 1;  c : (1 - 0) * v p + 0 * w p = (1 - 0) * v q + 0 * w q
    · simp_all
    --> a : 0 < t
    rcases mul_pos_iff.1 e with ⟨x, y⟩ | ⟨x, y⟩ <;> nlinarith

theorem Arr.sub (h : Arr K G) : G ⊆ K := by
  induction h with
  --> ⊢ ↑K ⊆ ↑K
  | base => rfl
  --> p q : Site;  a✝ : Arr K G✝;  ih : G✝ ⊆ ↑K  ⊢ G✝ ∩ {v | v p ≠ v q} ⊆ ↑K
  | cut p q _ ih => exact fun v h => ih h.1

theorem Arr.trans (h : Arr K G) (a : Seg G u v) (b : Seg G v w) : Seg G u w := by
  induction h with
  --> a : Seg (↑K) u v;  b : Seg (↑K) v w  ⊢ Seg (↑K) u w
  | base => exact fun t _ _ => K.add_mem (K.smul_mem _ a.symm.mem) (K.smul_mem _ b.mem)
  | cut p q _ ih =>
    --> p q : Site;  a✝ : Arr K G✝;  ih : Seg G✝ u v → Seg G✝ v w → Seg G✝ u w
    --> a : Seg (G✝ ∩ {v | v p ≠ v q}) u v;  b : Seg (G✝ ∩ {v | v p ≠ v q}) v w
    --> ⊢ Seg (G✝ ∩ {v | v p ≠ v q}) u w
    simp only [seg_cut, mul_pos_iff] at *
    --> a : Seg G✝ u v ∧ (0 < u p - u q ∧ 0 < v p - v q ∨ u p - u q < 0 ∧ v p - v q < 0)
    --> b : Seg G✝ v w ∧ (0 < v p - v q ∧ 0 < w p - w q ∨ v p - v q < 0 ∧ w p - w q < 0)
    --> ⊢ Seg G✝ u w ∧ (0 < u p - u q ∧ 0 < w p - w q ∨ u p - u q < 0 ∧ w p - w q < 0)
    exact ⟨ih a.1 b.1, by grind⟩

theorem Arr.near (h : Arr K G) (a : v ∈ G) (b : w ∈ K) : ∀ᶠ e : ℝ in 𝓝 0, Seg G v (v + e • w) := by
  induction h with
  --> a : v ∈ ↑K  ⊢ ∀ᶠ (e : ℝ) in 𝓝 0, Seg (↑K) v (v + e • w)
  | base => exact .of_forall fun e t _ _ => K.add_mem (K.smul_mem _ a) (K.smul_mem _ (K.add_mem a (K.smul_mem _ b)))
  | cut p q _ ih =>
    --> p q : Site;  a✝ : Arr K G✝;  ih : v ∈ G✝ → ∀ᶠ (e : ℝ) in 𝓝 0, Seg G✝ v (v + e • w)
    --> a : v ∈ G✝ ∩ {v | v p ≠ v q}  ⊢ ∀ᶠ (e : ℝ) in 𝓝 0, Seg (G✝ ∩ {v | v p ≠ v q}) v (v + e • w)
    simp only [seg_cut]
    --> ⊢ ∀ᶠ (e : ℝ) in 𝓝 0, Seg G✝ v (v + e • w) ∧ 0 < (v p - v q) * ((v + e • w) p - (v + e • w) q)
    refine (ih a.1).and (continuousAt_const.eventually_lt (by simp; fun_prop) ?_)
    --> ⊢ 0 < (v p - v q) * ((v + 0 • w) p - (v + 0 • w) q)
    simpa [sub_eq_zero] using a.2

theorem Arr.seg_eq (h : Arr K G) (b : w ∈ G) : Seg G v = Seg G w ↔ Seg G v w :=
  ⟨fun e => e ▸ Seg.refl b, fun e => funext fun _ => propext ⟨h.trans e.symm, h.trans e⟩⟩

theorem Arr.res (h : Arr K G) (H : Submodule ℝ V) : Arr (K ⊓ H) (G ∩ H) := by
  induction h with
  --> ⊢ Arr (K ⊓ H) (↑K ∩ ↑H)
  | base => exact .base
  --> p q : Site;  a✝ : Arr K G✝;  ih : Arr (K ⊓ H) (G✝ ∩ ↑H)  ⊢ Arr (K ⊓ H) (G✝ ∩ {v | v p ≠ v q} ∩ ↑H)
  | cut p q _ ih => rw [Set.inter_right_comm]; /-> ⊢ Arr (K ⊓ H) (G✝ ∩ ↑H ∩ {v | v p ≠ v q}) -/ exact ih.cut p q

theorem encard_le {α β γ : Type} [Nonempty α] {s : Set α} {f : α → β} {g : α → γ}
    (h : ∀ x ∈ s, ∀ y ∈ s, g x = g y → f x = f y) : (f '' s).encard ≤ (g '' s).encard := by
  refine le_trans (Set.encard_le_encard ?_) (Set.encard_image_le (f ∘ Function.invFunOn g s) _)
  --> ⊢ f '' s ⊆ f ∘ Function.invFunOn g s '' g '' s
  rintro _ ⟨x, hx, rfl⟩
  --> x : α;  hx : x ∈ s  ⊢ f x ∈ f ∘ Function.invFunOn g s '' g '' s
  exact ⟨g x, ⟨x, hx, rfl⟩, h _ (Function.invFunOn_apply_mem hx) _ hx (Function.invFunOn_apply_eq hx)⟩

theorem encard_eq {α β γ : Type} [Nonempty α] {s : Set α} {f : α → β} {g : α → γ}
    (h : ∀ x ∈ s, ∀ y ∈ s, f x = f y ↔ g x = g y) : (f '' s).encard = (g '' s).encard :=
  le_antisymm (encard_le (by grind)) (encard_le (by grind))

def side (G : Set V) (p q : Site) := Seg G '' {v | v ∈ G ∧ v p < v q}

theorem side_sub : side G p q ⊆ Seg G '' G := Set.image_mono fun _ h => h.1

theorem Arr.split (h : Arr K G) (p q : Site) :
    (Seg (G ∩ {v | v p ≠ v q}) '' (G ∩ {v | v p ≠ v q})).encard = (side G p q).encard + (side G q p).encard := by
  rw [encard_eq (g := fun v => if v p < v q then Sum.inl (Seg G v) else Sum.inr (Seg G v))]
  --> ⊢ ((fun v => if v p < v q then Sum.inl (Seg G v) else Sum.inr (Seg G v)) '' (G ∩ {v | v p ≠ v q})).encard = …
  · rw [← (Sum.inl_injective (β := V → Prop)).encard_image (side G p q),
      ← (Sum.inr_injective (α := V → Prop)).encard_image (side G q p), ← Set.encard_union_eq (by simp)]
    --> ⊢ … = (Sum.inl '' side G p q ∪ Sum.inr '' side G q p).encard
    congr 1
    --> ⊢ … '' (G ∩ {v | v p ≠ v q}) = Sum.inl '' side G p q ∪ Sum.inr '' side G q p
    simp only [side, Set.image_image]
    --> ⊢ … = (fun x => Sum.inl (Seg G x)) '' {v | v ∈ G ∧ v p < v q} ∪ (fun x => Sum.inr (Seg G x)) '' {v | v ∈ G ∧ v q < v p}
    ext x
    --> x : (V → Prop) ⊕ (V → Prop)
    --> ⊢ x ∈ (fun v => if v p < v q then Sum.inl (Seg G v) else Sum.inr (Seg G v)) '' (G ∩ {v | v p ≠ v q}) ↔ x ∈ (fun x => Sum.inl (Seg G x)) '' {v | v ∈ G ∧ v p < v q} ∪ (fun x => Sum.inr (Seg G x)) '' {v | v ∈ G ∧ v q < v p}
    simp only [Set.mem_image, Set.mem_union, ← exists_or]
    --> ⊢ (∃ x_1 ∈ G ∩ {v | v p ≠ v q}, (if x_1 p < x_1 q then Sum.inl (Seg G x_1) else Sum.inr (Seg G x_1)) = x) ↔ ∃ x_1, x_1 ∈ {v | v ∈ G ∧ v p < v q} ∧ Sum.inl (Seg G x_1) = x ∨ x_1 ∈ {v | v ∈ G ∧ v q < v p} ∧ Sum.inr (Seg G x_1) = x
    exact exists_congr fun v => by grind
  --> ⊢ ∀ x ∈ G ∩ {v | v p ≠ v q}, ∀ y ∈ G ∩ {v | v p ≠ v q}, Seg (G ∩ {v | v p ≠ v q}) x = Seg (G ∩ {v | v p ≠ v q}) y ↔ (if x p < x q then Sum.inl (Seg G x) else Sum.inr (Seg G x)) = if y p < y q then Sum.inl (Seg G y) else Sum.inr (Seg G y)
  · intro v a w b
    --> v : V;  a : v ∈ G ∩ {v | v p ≠ v q};  w : V;  b : w ∈ G ∩ {v | v p ≠ v q}
    --> ⊢ Seg (G ∩ {v | v p ≠ v q}) v = Seg (G ∩ {v | v p ≠ v q}) w ↔ (if v p < v q then Sum.inl (Seg G v) else Sum.inr (Seg G v)) = if w p < w q then Sum.inl (Seg G w) else Sum.inr (Seg G w)
    rw [(h.cut p q).seg_eq b, seg_cut, ← h.seg_eq b.1, mul_pos_iff]
    --> ⊢ Seg G v = Seg G w ∧ (0 < v p - v q ∧ 0 < w p - w q ∨ v p - v q < 0 ∧ w p - w q < 0) ↔ …
    grind

theorem Arr.finite (h : Arr K G) : (Seg G '' G).Finite := by
  induction h with
  | base =>
    --> ⊢ (Seg ↑K '' ↑K).Finite
    refine (Set.finite_singleton (Seg K 0)).subset ?_
    --> ⊢ Seg ↑K '' ↑K ⊆ {Seg (↑K) 0}
    rintro _ ⟨v, a, rfl⟩
    --> v : V;  a : v ∈ ↑K  ⊢ Seg (↑K) v ∈ {Seg (↑K) 0}
    exact (Arr.base.seg_eq K.zero_mem).2 fun t _ _ => by simpa using K.smul_mem _ a
  | cut p q h ih =>
    --> p q : Site;  h : Arr K G✝;  ih : (Seg G✝ '' G✝).Finite
    --> ⊢ (Seg (G✝ ∩ {v | v p ≠ v q}) '' (G✝ ∩ {v | v p ≠ v q})).Finite
    rw [← Set.encard_lt_top_iff, h.split]
    --> ⊢ (side G✝ p q).encard + (side G✝ q p).encard < ⊤
    simp [ih.subset side_sub]

theorem Arr.mem_side (h : Arr K G) (e : ∃ w ∈ K, w p ≠ w q) (a : v ∈ G) (b : v p ≤ v q) : Seg G v ∈ side G p q := by
  obtain ⟨w, hw, e⟩ : ∃ w ∈ K, w p < w q := by
    obtain ⟨w, hw, e⟩ := e
    --> w : V;  hw : w ∈ K;  e : w p ≠ w q
    rcases e.lt_or_gt with e | e
    --> e : w p < w q
    exacts [⟨w, hw, e⟩, ⟨-w, K.neg_mem hw, by simpa⟩]
  obtain ⟨t, ht, s⟩ := (h.near a hw).exists_gt
  --> t : ℝ;  ht : 0 < t;  s : Seg G v (v + t • w)
  exact ⟨_, ⟨s.mem, by simp; nlinarith⟩, (h.seg_eq a).2 s.symm⟩

theorem Arr.dc (h : Arr K G) (e : ∃ w ∈ K, w p ≠ w q) :
    NC (G ∩ {v | v p ≠ v q}) = NC G + NC (G ∩ hyp p q) := by
  have e' : ∃ w ∈ K, w q ≠ w p := by grind
  have h1 : side G p q ∪ side G q p = Seg G '' G := by
    refine (Set.union_subset side_sub side_sub).antisymm ?_
    --> ⊢ Seg G '' G ⊆ side G p q ∪ side G q p
    rintro _ ⟨v, a, rfl⟩
    --> v : V;  a : v ∈ G  ⊢ Seg G v ∈ side G p q ∪ side G q p
    exact (le_total _ _).imp (h.mem_side e a) (h.mem_side e' a)
  have h2 : side G p q ∩ side G q p = Seg G '' (G ∩ hyp p q) := by
    apply Set.Subset.antisymm
    --> ⊢ side G p q ∩ side G q p ⊆ Seg G '' (G ∩ ↑(hyp p q))
    · rintro _ ⟨⟨v, a, rfl⟩, w, b, s⟩
      --> v : V;  a : v ∈ {v | v ∈ G ∧ v p < v q};  w : V;  b : w ∈ {v | v ∈ G ∧ v q < v p}
      --> s : Seg G w = Seg G v  ⊢ Seg G v ∈ Seg G '' (G ∩ ↑(hyp p q))
      rw [h.seg_eq a.1] at s
      --> s : Seg G w v
      obtain ⟨t, t0, t1, e⟩ := root (v := v) (w := w) (p := p) (q := q) (by nlinarith [a.2, b.2])
      --> t : ℝ;  t0 : 0 ≤ t;  t1 : t ≤ 1;  e : ((1 - t) • v + t • w) p = ((1 - t) • v + t • w) q
      refine ⟨_, ⟨s.symm t t0 t1, e⟩, (h.seg_eq a.1).2 (Seg.symm fun u u0 u1 => ?_)⟩
      --> u : ℝ;  u0 : 0 ≤ u;  u1 : u ≤ 1  ⊢ (1 - u) • v + u • ((1 - t) • v + t • w) ∈ G
      convert s.symm (u * t) (by positivity) (by nlinarith) using 1
      --> ⊢ (1 - u) • v + u • ((1 - t) • v + t • w) = (1 - u * t) • v + (u * t) • w
      module
    --> ⊢ Seg G '' (G ∩ ↑(hyp p q)) ⊆ side G p q ∩ side G q p
    · rintro _ ⟨v, a, rfl⟩
      --> v : V;  a : v ∈ G ∩ ↑(hyp p q)  ⊢ Seg G v ∈ side G p q ∩ side G q p
      exact ⟨h.mem_side e a.1 (le_of_eq a.2), h.mem_side e' a.1 (ge_of_eq a.2)⟩
  have h3 : (Seg G '' (G ∩ hyp p q)).encard = (Seg (G ∩ hyp p q) '' (G ∩ hyp p q)).encard := by
    refine encard_eq fun v a w b => ?_
    --> v : V;  a : v ∈ G ∩ ↑(hyp p q);  w : V;  b : w ∈ G ∩ ↑(hyp p q)
    --> ⊢ Seg G v = Seg G w ↔ Seg (G ∩ ↑(hyp p q)) v = Seg (G ∩ ↑(hyp p q)) w
    rw [h.seg_eq b.1, (h.res _).seg_eq b]
    --> ⊢ Seg G v w ↔ Seg (G ∩ ↑(hyp p q)) v w
    exact ⟨fun s t x y => ⟨s t x y, add_mem (Submodule.smul_mem _ _ a.2) (Submodule.smul_mem _ _ b.2)⟩,
      fun s t x y => (s t x y).1⟩
  have := h.split p q
  --> this : (Seg (G ∩ {v | v p ≠ v q}) '' (G ∩ {v | v p ≠ v q})).encard = (side G p q).encard + (side G q p).encard
  rw [← Set.encard_union_add_encard_inter, h1, h2, h3, ← h.finite.cast_ncard_eq, ← (h.res _).finite.cast_ncard_eq,
    ← (h.cut p q).finite.cast_ncard_eq] at this
  --> this : ↑….ncard = ↑(Seg G '' G).ncard + ↑(Seg (G ∩ ↑(hyp p q)) '' (G ∩ ↑(hyp p q))).ncard
  exact_mod_cast this

theorem NC_zero (h : ∀ v, v ∉ G) : NC G = 0 := by simp [Set.eq_empty_of_forall_notMem h, NC]

open Classical in
theorem Arr.dc' (h : Arr K G) (p q : Site) :
    NC (G ∩ {v | v p ≠ v q}) = if ∃ w ∈ K, w p ≠ w q then NC G + NC (G ∩ hyp p q) else 0 := by
  split_ifs with e
  --> e : ∃ w ∈ K, w p ≠ w q  ⊢ NC (G ∩ {v | v p ≠ v q}) = NC G + NC (G ∩ ↑(hyp p q))
  exacts [h.dc e, NC_zero fun v a => e ⟨v, h.sub a.1, a.2⟩]

theorem Arr.dc_le (h : Arr K G) (p q : Site) : NC (G ∩ {v | v p ≠ v q}) ≤ NC G + NC (G ∩ hyp p q) := by
  rw [h.dc']; /-> ⊢ (if ∃ w ∈ K, w p ≠ w q then NC G + NC (G ∩ ↑(hyp p q)) else 0) ≤ NC G + NC (G ∩ ↑(hyp p q)) -/ split_ifs <;> omega

theorem NC_base (K : Submodule ℝ V) : NC K = 1 := by
  refine Set.ncard_eq_one.2 ⟨Seg K 0, Set.eq_singleton_iff_unique_mem.2 ⟨⟨0, K.zero_mem, rfl⟩, ?_⟩⟩
  --> ⊢ ∀ x ∈ Seg ↑K '' ↑K, x = Seg (↑K) 0
  rintro _ ⟨v, a, rfl⟩
  --> v : V;  a : v ∈ ↑K  ⊢ Seg (↑K) v = Seg (↑K) 0
  exact (Arr.base.seg_eq K.zero_mem).2 fun t _ _ => by simpa using K.smul_mem _ a

def off (E : Finset (Site × Site)) : Set V := {v | ∀ e ∈ E, v e.1 ≠ v e.2}

theorem off_insert (e : Site × Site) (E : Finset (Site × Site)) :
    G ∩ off (insert e E) = G ∩ off E ∩ {v | v e.1 ≠ v e.2} := by
  ext v; simp only [off, Finset.forall_mem_insert, Set.mem_inter_iff, Set.mem_setOf_eq]; /-> v : V  ⊢ (v ∈ G ∧ v e.1 ≠ v e.2 ∧ ∀ x ∈ E, v x.1 ≠ v x.2) ↔ (v ∈ G ∧ ∀ x ∈ E, v x.1 ≠ v x.2) ∧ v e.1 ≠ v e.2 -/ tauto

theorem Arr.off (h : Arr K G) (E : Finset (Site × Site)) : Arr K (G ∩ off E) := by
  induction E using Finset.induction with
  --> ⊢ Arr K (G ∩ AO.off ∅)
  | empty => simpa [AO.off]
  --> e : Site × Site;  a✝ : e ∉ E;  ih : Arr K (G ∩ AO.off E)  ⊢ Arr K (G ∩ AO.off (insert e E))
  | insert e E _ ih => rw [off_insert]; /-> ⊢ Arr K (G ∩ AO.off E ∩ {v | v e.1 ≠ v e.2}) -/ exact ih.cut _ _

theorem Arr.mono (h : Arr K G) (h' : Arr K G') (a : w ∈ G') : NC G ≤ NC (G ∩ G') ∧ Arr K (G ∩ G') := by
  induction h' with
  --> a : w ∈ ↑K  ⊢ NC G ≤ NC (G ∩ ↑K) ∧ Arr K (G ∩ ↑K)
  | base => simpa [Set.inter_eq_left.2 h.sub]
  | cut p q h' ih =>
    --> p q : Site;  h' : Arr K G✝;  ih : w ∈ G✝ → NC G ≤ NC (G ∩ G✝) ∧ Arr K (G ∩ G✝)
    --> a : w ∈ G✝ ∩ {v | v p ≠ v q}
    --> ⊢ NC G ≤ NC (G ∩ (G✝ ∩ {v | v p ≠ v q})) ∧ Arr K (G ∩ (G✝ ∩ {v | v p ≠ v q}))
    obtain ⟨b, c⟩ := ih a.1
    --> b : NC G ≤ NC (G ∩ G✝);  c : Arr K (G ∩ G✝)
    rw [← Set.inter_assoc, c.dc ⟨w, h'.sub a.1, a.2⟩]
    --> ⊢ NC G ≤ NC (G ∩ G✝) + NC (G ∩ G✝ ∩ ↑(hyp p q)) ∧ Arr K (G ∩ G✝ ∩ {v | v p ≠ v q})
    exact ⟨by omega, c.cut _ _⟩

theorem Arr.crude (E : Finset (Site × Site)) (h : Arr K G) {c : ℝ} (hc : ∀ H : Submodule ℝ V, NC (G ∩ H) ≤ c) :
    NC (G ∩ AO.off E) ≤ 2 ^ E.card * c := by
  induction E using Finset.induction generalizing K G with
  --> ⊢ ↑(NC (G ∩ AO.off ∅)) ≤ 2 ^ ∅.card * c
  | empty => simpa [AO.off] using hc ⊤
  | insert e E he ih =>
    --> e : Site × Site;  he : e ∉ E
    --> ih : ∀ {K : Submodule ℝ V} {G : Set V}, Arr K G → (∀ (H : Submodule ℝ V), ↑(NC (G ∩ ↑H)) ≤ c) → ↑(NC (G ∩ AO.off E)) ≤ 2 ^ E.card * c
    --> ⊢ ↑(NC (G ∩ AO.off (insert e E))) ≤ 2 ^ (insert e E).card * c
    have a := ih h hc
    --> a : ↑(NC (G ∩ AO.off E)) ≤ 2 ^ E.card * c
    have b := ih (h.res (hyp e.1 e.2)) fun H => by simpa [Set.inter_assoc] using hc (hyp e.1 e.2 ⊓ H)
    --> b : ↑(NC (G ∩ ↑(hyp e.1 e.2) ∩ AO.off E)) ≤ 2 ^ E.card * c
    grw [off_insert, (h.off E).dc_le, Finset.card_insert_of_notMem he, Set.inter_right_comm, pow_succ]
    --> ⊢ ↑(NC (G ∩ AO.off E) + NC (G ∩ ↑(hyp e.1 e.2) ∩ AO.off E)) ≤ 2 ^ E.card * 2 * c
    push_cast; /-> ⊢ ↑(NC (G ∩ AO.off E)) + ↑(NC (G ∩ ↑(hyp e.1 e.2) ∩ AO.off E)) ≤ 2 ^ E.card * 2 * c -/ linarith

def Adj (p q : Site) : Prop := (p.1 ≠ q.1 ∨ p.2 ≠ q.2) ∧ p.1 ≤ q.1 + 1 ∧ q.1 ≤ p.1 + 1 ∧ p.2 ≤ q.2 + 1 ∧ q.2 ≤ p.2 + 1

def Proper (S : Set Site) (h : V) : Prop := ∀ p ∈ S, ∀ q ∈ S, Adj p q → h p ≠ h q

theorem arr_proper (K : Submodule ℝ V) {S : Set Site} (h : S.Finite) (φ : Site → Site) :
    Arr K (K ∩ {v | Proper S (v ∘ φ)}) := by
  classical
  convert Arr.base.off (((h.toFinset ×ˢ h.toFinset).filter fun e => Adj e.1 e.2).image (Prod.map φ φ)) using 2
  --> ⊢ {v | Proper S (v ∘ φ)} = off (Finset.image (Prod.map φ φ) ({e ∈ h.toFinset ×ˢ h.toFinset | Adj e.1 e.2}))
  ext v
  --> v : V  ⊢ v ∈ {v | Proper S (v ∘ φ)} ↔ v ∈ …
  simp only [off, Proper, Finset.forall_mem_image]
  --> ⊢ v ∈ {v | ∀ p ∈ S, ∀ q ∈ S, Adj p q → (v ∘ φ) p ≠ (v ∘ φ) q} ↔ v ∈ {v | ∀ ⦃x : Site × Site⦄, x ∈ {e ∈ h.toFinset ×ˢ h.toFinset | Adj e.1 e.2} → v (Prod.map φ φ x).1 ≠ v (Prod.map φ φ x).2}
  exact ⟨fun a e he => by simp at he; exact a _ he.1.1 _ he.1.2 he.2, fun a p hp q hq e => @a (p, q) (by simp [*])⟩

theorem grid_adj {L : ℕ} (x y : square L) : (grid L).Adj x y ↔ Adj x y := by
  simp [grid, steps, Adj, Subtype.ext_iff, Prod.ext_iff, -SetLike.coe_eq_coe]; omega

theorem count_eq (L : ℕ) : count L = NC {v | Proper (square L) v} := by
  have A : Arr ⊤ {v | Proper (square L) v} := by simpa using arr_proper ⊤ (square L).finite_toSet id
  let f (v : V) (x y : square L) : Prop := Adj x y ∧ v x < v y
  have sy {p q} : Adj p q → Adj q p := by unfold Adj; /-> ⊢ (p.1 ≠ q.1 ∨ p.2 ≠ q.2) ∧ p.1 ≤ q.1 + 1 ∧ q.1 ≤ p.1 + 1 ∧ p.2 ≤ q.2 + 1 ∧ q.2 ≤ p.2 + 1 → (q.1 ≠ p.1 ∨ q.2 ≠ p.2) ∧ q.1 ≤ p.1 + 1 ∧ p.1 ≤ q.1 + 1 ∧ q.2 ≤ p.2 + 1 ∧ p.2 ≤ q.2 + 1 -/ omega
  rw [NC, Set.ncard, encard_eq (g := f)]
  --> ⊢ count L = (f '' {v | Proper (↑(square L)) v}).encard.toNat
  · rw [← Set.ncard, ← Nat.card_coe_set_eq]
    --> ⊢ count L = Nat.card ↑(f '' {v | Proper (↑(square L)) v})
    refine Nat.card_congr (Equiv.subtypeEquivRight fun r => ?_)
    --> r : ↥(square L) → ↥(square L) → Prop
    --> ⊢ ((∀ (x y : ↥(square L)), (grid L).Adj x y ↔ r x y ∨ r y x) ∧ ∀ (x : ↥(square L)), ¬Relation.TransGen r x x) ↔ r ∈ f '' {v | Proper (↑(square L)) v}
    simp only [grid_adj]
    --> ⊢ ((∀ (x y : ↥(square L)), Adj ↑x ↑y ↔ r x y ∨ r y x) ∧ …) ↔ …
    constructor
    --> ⊢ ((∀ (x y : ↥(square L)), Adj ↑x ↑y ↔ r x y ∨ r y x) ∧ ∀ (x : ↥(square L)), ¬Relation.TransGen r x x) → r ∈ f '' {v | Proper (↑(square L)) v}
    · rintro ⟨a, b⟩
      --> a : ∀ (x y : ↥(square L)), Adj ↑x ↑y ↔ r x y ∨ r y x
      --> b : ∀ (x : ↥(square L)), ¬Relation.TransGen r x x
      let v : V := fun p => if h : p ∈ square L then {y | Relation.TransGen r y ⟨p, h⟩}.ncard else 0
      have (x y) (h : r x y) : v x < v y := by
        simp only [v, x.2, y.2, dite_true, Nat.cast_lt]
        --> ⊢ {y | Relation.TransGen r y ⟨↑x, ⋯⟩}.ncard < {y_1 | Relation.TransGen r y_1 ⟨↑y, ⋯⟩}.ncard
        exact Set.ncard_lt_ncard ⟨fun z e => e.tail h, fun e => b x (e (.single h))⟩
      clear_value v
      refine ⟨v, fun p hp q hq e => ?_, ?_⟩
      --> p : Site;  hp : p ∈ ↑(square L);  q : Site;  hq : q ∈ ↑(square L);  e : Adj p q  ⊢ v p ≠ v q
      · rcases (a ⟨p, hp⟩ ⟨q, hq⟩).1 e with e | e
        --> e : r ⟨p, hp⟩ ⟨q, hq⟩
        exacts [(this _ _ e).ne, (this _ _ e).ne']
      --> ⊢ f v = r
      · ext x y
        --> x y : ↥(square L)  ⊢ f v x y ↔ r x y
        simp only [f, a]; /-> ⊢ (r x y ∨ r y x) ∧ v ↑x < v ↑y ↔ r x y -/ grind
    --> ⊢ … → (∀ (x y : ↥(square L)), Adj ↑x ↑y ↔ r x y ∨ r y x) ∧ ∀ (x : ↥(square L)), ¬Relation.TransGen r x x
    · rintro ⟨v, a, rfl⟩
      --> v : V;  a : v ∈ {v | Proper (↑(square L)) v}
      --> ⊢ (∀ (x y : ↥(square L)), Adj ↑x ↑y ↔ f v x y ∨ f v y x) ∧ ∀ (x : ↥(square L)), ¬Relation.TransGen (f v) x x
      refine ⟨fun x y => by have := a x x.2 y y.2; simp only [f]; grind, fun x h => ?_⟩
      --> x : ↥(square L);  h : Relation.TransGen (f v) x x  ⊢ False
      have (y) (h : Relation.TransGen (f v) x y) : v x < v y := by
        induction h with
        --> h : f v x b✝  ⊢ v ↑x < v ↑b✝
        | single h => exact h.2
        --> a✝ : Relation.TransGen (f v) x b✝;  h : f v b✝ c✝;  ih : v ↑x < v ↑b✝  ⊢ v ↑x < v ↑c✝
        | tail _ h ih => exact ih.trans h.2
      exact (this x h).false
  --> ⊢ ∀ x ∈ {v | Proper (↑(square L)) v}, ∀ y ∈ {v | Proper (↑(square L)) v}, Seg {v | Proper (↑(square L)) v} x = Seg {v | Proper (↑(square L)) v} y ↔ f x = f y
  · intro v a w b
    --> v : V;  a : v ∈ {v | Proper (↑(square L)) v};  w : V;  b : w ∈ {v | Proper (↑(square L)) v}
    --> ⊢ Seg {v | Proper (↑(square L)) v} v = Seg {v | Proper (↑(square L)) v} w ↔ f v = f w
    rw [A.seg_eq b]
    --> ⊢ Seg {v | Proper (↑(square L)) v} v w ↔ f v = f w
    constructor
    --> ⊢ Seg {v | Proper (↑(square L)) v} v w → f v = f w
    · intro s
      --> s : Seg {v | Proper (↑(square L)) v} v w
      ext x y
      --> x y : ↥(square L)  ⊢ f v x y ↔ f w x y
      refine and_congr_right fun e => ?_
      --> e : Adj ↑x ↑y  ⊢ v ↑x < v ↑y ↔ w ↑x < w ↑y
      have := ((seg_cut (G := Set.univ)).1 fun t t0 t1 => ⟨trivial, s t t0 t1 x x.2 y y.2 e⟩).2
      --> this : 0 < (v ↑x - v ↑y) * (w ↑x - w ↑y)
      rw [mul_pos_iff] at this; /-> this : 0 < v ↑x - v ↑y ∧ 0 < w ↑x - w ↑y ∨ v ↑x - v ↑y < 0 ∧ w ↑x - w ↑y < 0 -/ grind
    --> ⊢ f v = f w → Seg {v | Proper (↑(square L)) v} v w
    · intro s t t0 t1 p hp q hq e
      --> s : f v = f w;  t : ℝ;  t0 : 0 ≤ t;  t1 : t ≤ 1;  p : Site;  hp : p ∈ ↑(square L);  q : Site
      --> hq : q ∈ ↑(square L);  e : Adj p q  ⊢ ((1 - t) • v + t • w) p ≠ ((1 - t) • v + t • w) q
      refine ((seg_cut (G := Set.univ)).2 ⟨by simp [Seg], ?_⟩ t t0 t1).2
      --> ⊢ 0 < (v p - v q) * (w p - w q)
      have := congrFun₂ s ⟨p, hp⟩ ⟨q, hq⟩
      --> this : f v ⟨p, hp⟩ ⟨q, hq⟩ = f w ⟨p, hp⟩ ⟨q, hq⟩
      have := a p hp q hq e
      --> this : v p ≠ v q
      have := b p hp q hq e
      --> this : w p ≠ w q
      rw [mul_pos_iff]; /-> ⊢ 0 < v p - v q ∧ 0 < w p - w q ∨ v p - v q < 0 ∧ w p - w q < 0 -/ grind

/-- The seven ways to join `a` to an independent set of its later neighbours. -/
def Opt {α : Type} (o : ℕ) (a e b d c : α) : Prop :=
  (o = 1 → a = b) ∧ (o = 2 ∨ o = 5 → a = d) ∧ (o = 3 ∨ o = 6 → a = c) ∧ (4 ≤ o → a = e)

def optS (o : ℕ) (a e b d c : Site) : Submodule ℝ V where
  carrier := {v | Opt o (v a) (v e) (v b) (v d) (v c)}
  add_mem' := by simp [Opt]; clear * -; grind
  zero_mem' := by simp [Opt]
  smul_mem' := by simp [Opt]; clear * -; /-> ⊢ ∀ (c_1 : ℝ) {x : V}, (o = 1 → x a = x b) → (o = 2 ∨ o = 5 → x a = x d) → (o = 3 ∨ o = 6 → x a = x c) → (4 ≤ o → x a = x e) → (o = 1 → x a = x b ∨ c_1 = 0) ∧ (o = 2 ∨ o = 5 → x a = x d ∨ c_1 = 0) ∧ (o = 3 ∨ o = 6 → x a = x c ∨ c_1 = 0) ∧ (4 ≤ o → x a = x e ∨ c_1 = 0) -/ grind

@[simp] theorem mem_optS {o : ℕ} {a e b d c : Site} : v ∈ optS o a e b d c ↔ Opt o (v a) (v e) (v b) (v d) (v c) := Iff.rfl

def star (G : Set V) (a : Site) (l : List Site) : Set V := G ∩ {v | ∀ x ∈ l, v a ≠ v x}

theorem star_nil (a : Site) : star G a [] = G := by simp [star]

theorem star_cons (a x : Site) (l : List Site) : star G a (x :: l) = star G a l ∩ {v | v a ≠ v x} := by
  ext v; simp only [star]; /-> v : V  ⊢ v ∈ G ∩ {v | ∀ x_1 ∈ x :: l, v a ≠ v x_1} ↔ v ∈ G ∩ {v | ∀ x ∈ l, v a ≠ v x} ∩ {v | v a ≠ v x} -/ grind

theorem Arr.star (h : Arr K G) (a : Site) : ∀ l, Arr K (star G a l)
  | [] => by rwa [star_nil]
  | x :: l => by rw [star_cons]; /-> ⊢ Arr K (AO.star G a l ∩ {v | v a ≠ v x}) -/ exact (h.star a l).cut _ _

theorem star_inter (a : Site) (l : List Site) : star G a l ∩ G' = star (G ∩ G') a l := Set.inter_right_comm ..

theorem sum_opt (a e b d c : Site) (F : ℕ → Set V → ℕ) : ∑ o ∈ Finset.range 7, F o (G ∩ optS o a e b d c) =
    F 0 G + F 1 (G ∩ hyp a b) + F 2 (G ∩ hyp a d) + F 3 (G ∩ hyp a c) + F 4 (G ∩ hyp a e) +
      F 5 (G ∩ hyp a e ∩ hyp a d) + F 6 (G ∩ hyp a e ∩ hyp a c) := by
  simp only [Finset.sum_range_succ, Finset.sum_range_zero, zero_add]
  --> ⊢ F 0 (G ∩ ↑(optS 0 a e b d c)) + F 1 (G ∩ ↑(optS 1 a e b d c)) + F 2 (G ∩ ↑(optS 2 a e b d c)) + F 3 (G ∩ ↑(optS 3 a e b d c)) + F 4 (G ∩ ↑(optS 4 a e b d c)) + F 5 (G ∩ ↑(optS 5 a e b d c)) + F 6 (G ∩ ↑(optS 6 a e b d c)) = …
  repeat' refine congrArg₂ (· + ·) ?_ ?_
  --> ⊢ F 0 (G ∩ ↑(optS 0 a e b d c)) = F 0 G
  all_goals (congr 1; ext v; simp [Opt]; try tauto)

theorem count_le (L : ℕ) : Real.log (count L) / (L : ℝ) ^ 2 ≤ 9 := by
  classical
  let E := (square L ×ˢ square L).filter fun e => Adj e.1 e.2
  have h1 : E.card ≤ L * L * 9 := by
    have : (square L ×ˢ square 3).card = L * L * 9 := by simp [square]
    rw [← this]
    --> ⊢ E.card ≤ (square L ×ˢ square 3).card
    refine Finset.card_le_card_of_injOn (fun e => (e.1, e.2 - e.1 + 1)) (fun e => ?_) fun e _ f _ => ?_
    --> e : Site × Site  ⊢ e ∈ ↑E → (fun e => (e.1, e.2 - e.1 + 1)) e ∈ ↑(square L ×ˢ square 3)
    · simp only [E, Finset.mem_coe, Finset.mem_filter]; simp [square, Adj]; /-> ⊢ 0 ≤ e.1.1 → e.1.1 < ↑L → 0 ≤ e.1.2 → e.1.2 < ↑L → 0 ≤ e.2.1 → e.2.1 < ↑L → 0 ≤ e.2.2 → e.2.2 < ↑L → ¬e.1.1 = e.2.1 ∨ ¬e.1.2 = e.2.2 → e.1.1 ≤ e.2.1 + 1 → e.2.1 ≤ e.1.1 + 1 → e.1.2 ≤ e.2.2 + 1 → e.2.2 ≤ e.1.2 + 1 → ((0 ≤ e.1.1 ∧ e.1.1 < ↑L) ∧ 0 ≤ e.1.2 ∧ e.1.2 < ↑L) ∧ (0 ≤ e.2.1 - e.1.1 + 1 ∧ e.2.1 - e.1.1 + 1 < 3) ∧ 0 ≤ e.2.2 - e.1.2 + 1 ∧ e.2.2 - e.1.2 + 1 < 3 -/ omega
    --> e : Site × Site;  x✝¹ : e ∈ ↑E;  f : Site × Site;  x✝ : f ∈ ↑E
    --> ⊢ (fun e => (e.1, e.2 - e.1 + 1)) e = (fun e => (e.1, e.2 - e.1 + 1)) f → e = f
    · simp [Prod.ext_iff]; /-> ⊢ e.1.1 = f.1.1 → e.1.2 = f.1.2 → e.2.1 - e.1.1 = f.2.1 - f.1.1 → e.2.2 - e.1.2 = f.2.2 - f.1.2 → (e.1.1 = f.1.1 ∧ e.1.2 = f.1.2) ∧ e.2.1 = f.2.1 ∧ e.2.2 = f.2.2 -/ omega
  have h2 := (Arr.base (K := ⊤)).crude E (c := 1) (by simp [NC_base])
  --> h2 : ↑(NC (↑⊤ ∩ off E)) ≤ 2 ^ E.card * 1
  have h3 : ((⊤ : Submodule ℝ V) : Set V) ∩ off E = {v | Proper (square L) v} := by
    ext v; simp [off, E, Proper]; /-> v : V  ⊢ (∀ (a b a_1 b_1 : ℤ), (a, b) ∈ square L → (a_1, b_1) ∈ square L → Adj (a, b) (a_1, b_1) → ¬v (a, b) = v (a_1, b_1)) ↔ ∀ (a b : ℤ), (a, b) ∈ square L → ∀ (a_2 b_1 : ℤ), (a_2, b_1) ∈ square L → Adj (a, b) (a_2, b_1) → ¬v (a, b) = v (a_2, b_1) -/ grind
  rw [h3, ← count_eq] at h2
  --> h2 : ↑(count L) ≤ 2 ^ E.card * 1
  refine div_le_of_le_mul₀ (by positivity) (by positivity) ?_
  --> ⊢ Real.log ↑(count L) ≤ 9 * ↑L ^ 2
  rcases (count L).eq_zero_or_pos with h | h
  --> h : count L = 0
  · simp [h]
  --> h : count L > 0
  grw [h2, mul_one, Real.log_pow, h1, Real.log_le_sub_one_of_pos two_pos]
  --> ⊢ ↑(L * L * 9) * (2 - 1) ≤ 9 * ↑L ^ 2
  push_cast; /-> ⊢ ↑L * ↑L * 9 * (2 - 1) ≤ 9 * ↑L ^ 2 -/ linarith

end AO

end

section -- L.Geo


/-! Every accepted path of the machine gives one more region. -/
namespace AO
open Problem Numerics Finset

theorem step_ge {K : Submodule ℝ V} {G : Set V} (h : Arr K G) (a e b d c : Site) (T : Prop) [Decidable T] (n : ℕ → ℕ)
    (hK : ∀ ρ : ℕ → ℝ, ∃ v ∈ K, v e = ρ (n 0) ∧ v b = ρ (n 1) ∧ v d = ρ (n 2) ∧ v a = ρ (n 3) ∧ v c = ρ (n 4))
    (hn : ∀ i < 5, ∀ j < i, n i ≠ n j ∨ i = j + 4 ∧ T) :
    ∑ o ∈ range 7, (if 4 ≤ o ∧ T then 0 else NC (G ∩ optS o a e b d c)) ≤ NC (star G a [e, b, d, c]) := by
  rw [sum_opt a e b d c fun o G => if 4 ≤ o ∧ T then 0 else NC G]
  --> ⊢ (((((((if 4 ≤ 0 ∧ T then 0 else NC G) + if 4 ≤ 1 ∧ T then 0 else NC (G ∩ ↑(hyp a b))) + if 4 ≤ 2 ∧ T then 0 else NC (G ∩ ↑(hyp a d))) + if 4 ≤ 3 ∧ T then 0 else NC (G ∩ ↑(hyp a c))) + if 4 ≤ 4 ∧ T then 0 else NC (G ∩ ↑(hyp a e))) + if 4 ≤ 5 ∧ T then 0 else NC (G ∩ ↑(hyp a e) ∩ ↑(hyp a d))) + if 4 ≤ 6 ∧ T then 0 else NC (G ∩ ↑(hyp a e) ∩ ↑(hyp a c))) ≤ NC (star G a [e, b, d, c])
  simp [Nat.forall_lt_succ_right, -Order.lt_add_one_iff, -Order.lt_two_iff] at hn
  --> hn : ((¬n 1 = n 0 ∧ ¬n 2 = n 0 ∧ ¬n 2 = n 1) ∧ (¬n 3 = n 0 ∧ ¬n 3 = n 1) ∧ ¬n 3 = n 2) ∧ (((¬n 4 = n 0 ∨ T) ∧ ¬n 4 = n 1) ∧ ¬n 4 = n 2) ∧ ¬n 4 = n 3
  choose v hv f using fun i => hK fun x => if x = n i then 1 else 0
  --> v : ℕ → V;  hv : ∀ (i : ℕ), v i ∈ K
  --> f : ∀ (i : ℕ), (v i e = if n 0 = n i then 1 else 0) ∧ (v i b = if n 1 = n i then 1 else 0) ∧ (v i d = if n 2 = n i then 1 else 0) ∧ (v i a = if n 3 = n i then 1 else 0) ∧ v i c = if n 4 = n i then 1 else 0
  have s {K G} (h : Arr K G) (i : ℕ) {x l} (w : v i ∈ K ∧ v i a ≠ v i x) :
      NC (star G a (x :: l)) = NC (star G a l) + NC (star (G ∩ hyp a x) a l) := by
    rw [star_cons, ← star_inter]; /-> ⊢ NC (star G a l ∩ {v | v a ≠ v x}) = NC (star G a l) + NC (star G a l ∩ ↑(hyp a x)) -/ exact (h.star a l).dc ⟨_, w⟩
  rw [s h 0, s h 1, s h 2, s h 4, s (h.res _) 4, s (h.res _) 2, s (h.res _) 4]
  --> ⊢ … ≤ NC (star G a []) + NC (star (G ∩ ↑(hyp a c)) a []) + (NC (star (G ∩ ↑(hyp a d)) a []) + NC (star (G ∩ ↑(hyp a d) ∩ ↑(hyp a c)) a [])) + (NC (star (G ∩ ↑(hyp a b)) a []) + NC (star (G ∩ ↑(hyp a b) ∩ ↑(hyp a c)) a []) + NC (star (G ∩ ↑(hyp a b) ∩ ↑(hyp a d)) a [c])) + NC (star (G ∩ ↑(hyp a e)) a [b, d, c])
  by_cases t : T
  --> t : T
  · simp [t, star_nil]; /-> ⊢ NC G + NC (G ∩ ↑(hyp a b)) + NC (G ∩ ↑(hyp a d)) + NC (G ∩ ↑(hyp a c)) ≤ NC G + NC (G ∩ ↑(hyp a c)) + (NC (G ∩ ↑(hyp a d)) + NC (G ∩ ↑(hyp a d) ∩ ↑(hyp a c))) + (NC (G ∩ ↑(hyp a b)) + NC (G ∩ ↑(hyp a b) ∩ ↑(hyp a c)) + …) + … -/ omega
  --> t : ¬T
  rw [s (h.res (hyp a e)) 1, s (h.res (hyp a e)) 2, s (h.res (hyp a e)) 4, s ((h.res (hyp a e)).res _) 4]
  --> ⊢ … ≤ … + (NC (star (G ∩ ↑(hyp a e)) a []) + NC (star (G ∩ ↑(hyp a e) ∩ ↑(hyp a c)) a []) + (NC (star (G ∩ ↑(hyp a e) ∩ ↑(hyp a d)) a []) + NC (star (G ∩ ↑(hyp a e) ∩ ↑(hyp a d) ∩ ↑(hyp a c)) a [])) + NC (star (G ∩ ↑(hyp a e) ∩ ↑(hyp a b)) a [d, c]))
  · simp [t, star_nil]; omega
  --> ⊢ v 4 ∈ K ⊓ hyp a e ⊓ hyp a d ∧ v 4 a ≠ v 4 c
  all_goals (simp [hv, f]; clear s f hv hK; grind)

abbrev Lt := Fin 512
abbrev Ms := Fin 65536

def Sat : List Lt → (ℕ → ℝ) → (ℕ → ℝ) → Prop
  | [], ρ, s => ρ 0 = s 0
  | t :: w, ρ, s => ρ 0 = s 0 ∧ ∃ τ : ℕ → ℝ, (∀ j < 5, τ j = ρ j) ∧ Sat w (fun j => τ (gg t j)) fun k => s (k + 1)

variable {w l r : List Lt} {ρ σ s s' : ℕ → ℝ} {n : ℕ} {h : V} {m : Ms} {t : Lt}

theorem Sat.top (x : Sat w ρ s) : ρ 0 = s 0 := by
  cases w
  --> x : Sat [] ρ s
  exacts [x, x.1]

theorem Sat.congr (x : Sat w ρ s) (e : ∀ j < 5, σ j = ρ j) (f : ∀ k, s' k = s k) : Sat w σ s' := by
  obtain rfl := funext f
  --> x : Sat w ρ s';  f : ∀ (k : ℕ), s' k = s' k
  cases w <;> simpa +contextual [Sat, e] using x

theorem sat_ex : ∀ w ρ, ∃ s, Sat w ρ s
  | [], ρ => ⟨ρ, rfl⟩
  | t :: w, ρ => let ⟨s, x⟩ := sat_ex w fun j => ρ (gg t j); ⟨fun | 0 => ρ 0 | k + 1 => s k, rfl, ρ, fun _ _ => rfl, x⟩

def Pre (l r : List Lt) (h : V) (ρ : ℕ → ℝ) : Prop :=
  Sat l ρ (fun k => h (-1 - k, 1)) ∧ ρ 5 = h (0, 1) ∧ ρ 6 = h (1, 1) ∧ Sat r (fun j => ρ (7 + j)) fun k => h (k, 0)

def St (m : Ms) (l r : List Lt) (h : V) : Prop := ∃ ρ : ℕ → ℝ, Pre l r h fun i => ρ (rep m i)

def ms (e : ℕ) : Ms := ⟨e % 65536, by omega⟩
def lt (e : ℕ) : Lt := ⟨e / 65536 % 512, by omega⟩

noncomputable def run (f : List Lt → ℕ) (m : Ms) (l : List Lt) : List Lt → ℕ
  | [] => if m = 0 then f l else 0
  | t :: r => ∑ o ∈ range 7, run f (ms (tr m t o)) (lt (tr m t o) :: l) r

noncomputable def Z (f : List Lt → ℕ) : ℕ → List Lt → ℕ
  | 0 => f
  | y + 1 => run (Z f y) 0 []

def triv (c : ℕ) (_ : List Lt) : ℕ := c

variable {f g e : List Lt → ℕ} {c : ℕ} {P P' Q : V → Prop}

theorem run_mul (l' r' : List Lt) (x : ∀ a, f a * c ≤ run e 0 (a ++ l') r') (r : List Lt) :
    ∀ m l, run f m l r * c ≤ run e m (l ++ l') (r ++ r') := by
  induction r with intro m l
  --> m : Ms;  l : List Lt  ⊢ run f m l [] * c ≤ run e m (l ++ l') ([] ++ r')
  | nil => rw [run]; /-> ⊢ (if m = 0 then f l else 0) * c ≤ run e m (l ++ l') ([] ++ r') -/ split_ifs with k <;> simp [k, x]
  --> t : Lt;  ih : ∀ (m : Ms) (l : List Lt), run f m l r * c ≤ run e m (l ++ l') (r ++ r');  m : Ms
  --> l : List Lt  ⊢ run f m l (t :: r) * c ≤ run e m (l ++ l') (t :: r ++ r')
  | cons t r ih => rw [List.cons_append, run, run, sum_mul]; /-> ⊢ ∑ i ∈ range 7, run f (ms (tr (↑m) (↑t) i)) (lt (tr (↑m) (↑t) i) :: l) r * c ≤ ∑ o ∈ range 7, run e (ms (tr (↑m) (↑t) o)) (lt (tr (↑m) (↑t) o) :: (l ++ l')) (r ++ r') -/ exact sum_le_sum fun _ _ => ih _ _

theorem Z_mul (c d y : ℕ) : ∀ a b, Z (triv c) y a * Z (triv d) y b ≤ Z (triv (c * d)) y (a ++ b) := by
  induction y generalizing c d with intro a b
  --> a b : List Lt  ⊢ Z (triv c) 0 a * Z (triv d) 0 b ≤ Z (triv (c * d)) 0 (a ++ b)
  | zero => rfl
  | succ y ih =>
    --> ih : ∀ (c d : ℕ) (a b : List Lt), Z (triv c) y a * Z (triv d) y b ≤ Z (triv (c * d)) y (a ++ b)
    --> a b : List Lt  ⊢ Z (triv c) (y + 1) a * Z (triv d) (y + 1) b ≤ Z (triv (c * d)) (y + 1) (a ++ b)
    refine run_mul [] b (fun u => ?_) a 0 []
    --> u : List Lt  ⊢ Z (triv c) y u * Z (triv d) (y + 1) b ≤ run (Z (triv (c * d)) y) 0 (u ++ []) b
    simpa [mul_comm, Z] using run_mul (e := Z (triv (d * c)) y) u [] (fun v => ih d c v u) b 0 []

theorem Z_pow (c y n k : ℕ) : c * Z (triv 1) y (.replicate n 0) ^ k ≤ Z (triv c) y (.replicate (n * k) 0) := by
  induction k with
  --> ⊢ c * Z (triv 1) y (List.replicate n 0) ^ 0 ≤ Z (triv c) y (List.replicate (n * 0) 0)
  | zero => induction y <;> simp_all [Z, triv, run]
  --> ih : c * Z (triv 1) y (List.replicate n 0) ^ k ≤ Z (triv c) y (List.replicate (n * k) 0)
  --> ⊢ c * Z (triv 1) y (List.replicate n 0) ^ (k + 1) ≤ Z (triv c) y (List.replicate (n * (k + 1)) 0)
  | succ k ih => grw [pow_succ, ← mul_assoc, ih, Z_mul]; /-> ⊢ Z (triv (c * 1)) y (List.replicate (n * k) 0 ++ List.replicate n 0) ≤ … -/ simp [mul_add]

def shf (p : Site) : Site := (p.1 + 1, p.2)
def turn (p : Site) : Site := (-1 - p.1, p.2 + 1)

def Pr (Q : V → Prop) : ℕ → V → Prop
  | 0, h => Q (h ∘ turn)
  | n + 1, h => Pr Q n (h ∘ shf) ∧ h (0, 0) ≠ h (-1, 1) ∧ h (0, 0) ≠ h (0, 1) ∧ h (0, 0) ≠ h (1, 1) ∧ h (0, 0) ≠ h (1, 0)

def Full (n : ℕ) : ℕ → V → Prop
  | 0 => fun _ => True
  | y + 1 => Pr (Full n y) n

theorem pr_succ (K : Set V) (φ : Site → Site) : K ∩ {v | Pr Q (n + 1) (v ∘ φ)} =
    star (K ∩ {v | Pr Q n (v ∘ φ ∘ shf)}) (φ (0, 0)) [φ (-1, 1), φ (0, 1), φ (1, 1), φ (1, 0)] := by
  ext v; /-> v : V  ⊢ v ∈ K ∩ {v | Pr Q (n + 1) (v ∘ φ)} ↔ v ∈ … -/ simp [star, Pr, and_assoc, Function.comp_assoc, -Prod.forall]

def Fine (Q : V → Prop) : Prop := ∀ K (φ : Site → Site), Arr K (K ∩ {v | Q (v ∘ φ)})

theorem Fine.pr (x : Fine Q) : ∀ n, Fine (Pr Q n)
  | 0, K, φ => x K (φ ∘ turn)
  | n + 1, K, φ => by rw [pr_succ]; /-> ⊢ Arr K (star (↑K ∩ {v | Pr Q n (v ∘ φ ∘ shf)}) (φ (0, 0)) [φ (-1, 1), φ (0, 1), φ (1, 1), φ (1, 0)]) -/ exact (x.pr n K _).star _ _

theorem fine (n : ℕ) : ∀ y, Fine (Full n y)
  | 0 => fun K _ => by simpa [Full] using .base
  | y + 1 => (fine n y).pr n

theorem full_of (n y : ℕ) : ∀ h, Proper {p | -1 ≤ p.1 ∧ p.1 ≤ n ∧ 0 ≤ p.2 ∧ p.2 ≤ y} h → Full n y h := by
  induction y with
  --> ⊢ ∀ (h : V), Proper {p | -1 ≤ p.1 ∧ p.1 ≤ ↑n ∧ 0 ≤ p.2 ∧ p.2 ≤ ↑0} h → Full n 0 h
  | zero => simp [Full]
  | succ y ih =>
    --> ih : ∀ (h : V), Proper {p | -1 ≤ p.1 ∧ p.1 ≤ ↑n ∧ 0 ≤ p.2 ∧ p.2 ≤ ↑y} h → Full n y h
    --> ⊢ ∀ (h : V), Proper {p | -1 ≤ p.1 ∧ p.1 ≤ ↑n ∧ 0 ≤ p.2 ∧ p.2 ≤ ↑(y + 1)} h → Full n (y + 1) h
    have (k : ℕ) : k ≤ n → ∀ h, Proper {p | k - n - 1 ≤ p.1 ∧ p.1 ≤ k ∧ 0 ≤ p.2 ∧ p.2 ≤ y + 1} h → Pr (Full n y) k h := by
      induction' k with k hi <;> intro hk h s
      --> hk : 0 ≤ n;  h : V;  s : Proper {p | ↑0 - ↑n - 1 ≤ p.1 ∧ p.1 ≤ ↑0 ∧ 0 ≤ p.2 ∧ p.2 ≤ ↑y + 1} h
      --> ⊢ Pr (Full n y) 0 h
      on_goal 1 => refine ih _ fun p => ?_
      on_goal 2 => refine ⟨hi (by omega) _ fun p => ?_, s _ ?_ _ ?_ ?_, s _ ?_ _ ?_ ?_, s _ ?_ _ ?_ ?_, s _ ?_ _ ?_ ?_⟩
      --> p : Site
      --> ⊢ p ∈ {p | -1 ≤ p.1 ∧ p.1 ≤ ↑n ∧ 0 ≤ p.2 ∧ p.2 ≤ ↑y} → ∀ q ∈ {p | -1 ≤ p.1 ∧ p.1 ≤ ↑n ∧ 0 ≤ p.2 ∧ p.2 ≤ ↑y}, Adj p q → (h ∘ turn) p ≠ (h ∘ turn) q
      iterate 2 (intro a q b c; apply s <;> simp only [Adj, shf, turn, Set.mem_ofPred_eq] at a b c ⊢ <;> omega)
      --> hi : k ≤ n → ∀ (h : V), Proper {p | ↑k - ↑n - 1 ≤ p.1 ∧ p.1 ≤ ↑k ∧ 0 ≤ p.2 ∧ p.2 ≤ ↑y + 1} h → Pr (Full n y) k h
      --> hk : k + 1 ≤ n;  h : V
      --> s : Proper {p | ↑(k + 1) - ↑n - 1 ≤ p.1 ∧ p.1 ≤ ↑(k + 1) ∧ 0 ≤ p.2 ∧ p.2 ≤ ↑y + 1} h
      --> ⊢ (0, 0) ∈ {p | ↑(k + 1) - ↑n - 1 ≤ p.1 ∧ p.1 ≤ ↑(k + 1) ∧ 0 ≤ p.2 ∧ p.2 ≤ ↑y + 1}
      all_goals (simp [Adj] <;> omega)
    simpa [Full] using this n le_rfl

def LB (Q P : V → Prop) (c : ℕ) : Prop := ∀ (φ : Site → Site) (K : Submodule ℝ V),
  (∀ h, P h → ∃ v ∈ K, ∀ p : Site, 1 ≤ p.2 ∨ p.2 = 0 ∧ 0 ≤ p.1 → v (φ p) = h p) → c ≤ NC (K ∩ {v | Q (v ∘ φ)})

theorem LB.mono (x : LB Q P c) (a : ∀ h, P h → P' h) (b : n ≤ c) : LB Q P' n :=
  fun φ K k => b.trans (x φ K fun h p => k h (a h p))

def Row (n y : ℕ) (f : List Lt → ℕ) : Prop := ∀ w, w.length = n → LB (Full n y) (fun h => ∃ ρ, Sat w ρ fun k => h (k, 0)) (f w)

variable (F : Facts) {y : ℕ}
include F

theorem run_dead (r : List Lt) : ∀ (m : Ms) l, m.1 = 1 → run f m l r = 0 := by
  induction r with intro m l k
  --> m : Ms;  l : List Lt;  k : ↑m = 1  ⊢ run f m l [] = 0
  | nil => exact if_neg (by rintro rfl; /-> k : ↑0 = 1  ⊢ False -/ simp at k)
  --> t : Lt;  ih : ∀ (m : Ms) (l : List Lt), ↑m = 1 → run f m l r = 0;  m : Ms;  l : List Lt;  k : ↑m = 1
  --> ⊢ run f m l (t :: r) = 0
  | cons t r ih => exact sum_eq_zero fun o ho => ih _ _ ((F.2.1 m m.2 t t.2 o (mem_range.1 ho)).resolve_right (·.1 k))

theorem back {o : ℕ} (ho : o < 7) (k : nm m t o ≠ 1) (x : St (ms (tr m t o)) (lt (tr m t o) :: l) r h) :
    ∃ g, St m l (t :: r) g ∧ Opt o (g (0, 0)) (g (-1, 1)) (g (0, 1)) (g (1, 1)) (g (1, 0)) ∧ ∀ p, shf p ≠ 0 → g (shf p) = h p := by
  obtain ⟨-, -, u, u4, u5, op⟩ := (F.2.1 m m.2 t t.2 o ho).resolve_left k
  --> u : ∀ j < 5, (U (↑m) (↑t) o j = if gg (nt (↑m) (↑t) o) j < 5 then rep (nm (↑m) (↑t) o) (gg (nt (↑m) (↑t) o) j) else 17 + gg (nt (↑m) (↑t) o) j) ∧ U (↑m) (↑t) o (7 + gg (↑t) j) = rep (nm (↑m) (↑t) o) (7 + j)
  --> u4 : U (↑m) (↑t) o 5 = rep (nm (↑m) (↑t) o) 0;  u5 : U (↑m) (↑t) o 6 = rep (nm (↑m) (↑t) o) 5
  --> op : (o ≠ 1 ∨ U (↑m) (↑t) o 7 = U (↑m) (↑t) o 5) ∧ (¬(o = 2 ∨ o = 5) ∨ U (↑m) (↑t) o 7 = U (↑m) (↑t) o 6) ∧ (¬(o = 3 ∨ o = 6) ∨ U (↑m) (↑t) o 7 = U (↑m) (↑t) o (7 + gg (↑t) 0)) ∧ (¬4 ≤ o ∨ U (↑m) (↑t) o 7 = U (↑m) (↑t) o 0)
  obtain ⟨ρ, ⟨x0, τ, e, x⟩, x4, -, z⟩ := x
  --> ρ : ℕ → ℝ;  x0 : (fun i => ρ (rep (↑(ms (tr (↑m) (↑t) o))) i)) 0 = (fun k => h (-1 - ↑k, 1)) 0
  --> τ : ℕ → ℝ;  e : ∀ j < 5, τ j = (fun i => ρ (rep (↑(ms (tr (↑m) (↑t) o))) i)) j
  --> x : Sat l (fun j => τ (gg (↑(lt (tr (↑m) (↑t) o))) j)) fun k => (fun k => h (-1 - ↑k, 1)) (k + 1)
  --> x4 : (fun i => ρ (rep (↑(ms (tr (↑m) (↑t) o))) i)) 5 = h (0, 1)
  --> z : Sat r (fun j => (fun i => ρ (rep (↑(ms (tr (↑m) (↑t) o))) i)) (7 + j)) fun k => h (↑k, 0)
  obtain ⟨σ, s1, s2⟩ : ∃ σ : ℕ → ℝ, (∀ i < 17, σ (rep (nm m t o) i) = ρ (rep (ms (tr m t o)) i)) ∧ ∀ i, σ (17 + i) = τ i :=
    ⟨fun i => if i < 17 then ρ i else τ (i - 17), fun i hi => if_pos ((F.1 i hi).2 _ (ms _).2), by simp⟩
  replace x := x.congr (σ := fun j => σ (U m t o j)) (fun j hj => by
    --> j : ℕ;  hj : j < 5  ⊢ σ (U (↑m) (↑t) o j) = τ (gg (↑(lt (tr (↑m) (↑t) o))) j)
    rw [(u j hj).1]; split_ifs with c
    --> c : gg (nt (↑m) (↑t) o) j < 5
    --> ⊢ σ (rep (nm (↑m) (↑t) o) (gg (nt (↑m) (↑t) o) j)) = τ (gg (↑(lt (tr (↑m) (↑t) o))) j)
    exacts [(s1 _ (by omega)).trans (e _ c).symm, s2 _]) fun _ => rfl
  --> x : Sat l (fun j => σ (U (↑m) (↑t) o j)) fun x => (fun k => h (-1 - ↑k, 1)) (x + 1)
  replace z := z.congr (σ := fun j => σ (U m t o (7 + gg t j))) (fun j hj => by rw [(u j hj).2, s1 _ (by omega)]) fun _ => rfl
  --> z : Sat r (fun j => σ (U (↑m) (↑t) o (7 + gg (↑t) j))) fun x => h (↑x, 0)
  have y4 : σ (U m t o 5) = _ := ((congrArg σ u4).trans (s1 0 (by omega))).trans x0
  --> y4 : σ (U (↑m) (↑t) o 5) = (fun k => h (-1 - ↑k, 1)) 0
  have y5 : σ (U m t o 6) = _ := ((congrArg σ u5).trans (s1 5 (by omega))).trans x4
  --> y5 : σ (U (↑m) (↑t) o 6) = h (0, 1)
  refine ⟨fun p => if p = 0 then σ (U m t o 7) else h (p.1 - 1, p.2),
    ⟨fun i => σ (uw i m t o), x.congr (fun _ _ => rfl) fun k => ?_, by simpa [U] using y4, by simpa [U] using y5, rfl, _, fun _ _ => rfl, z.congr (fun _ _ => rfl) fun k => ?_⟩,
    ?_, fun p hp => by simp only [if_neg hp]; /-> p : Site;  hp : shf p ≠ 0  ⊢ h ((shf p).1 - 1, (shf p).2) = h p -/ simp [shf]⟩
  --> k : ℕ
  --> ⊢ (fun p => if p = 0 then σ (U (↑m) (↑t) o 7) else h (p.1 - 1, p.2)) (-1 - ↑k, 1) = (fun k => h (-1 - ↑k, 1)) (k + 1)
  · simp [sub_sub]
  --> k : ℕ
  --> ⊢ (fun k => (fun p => if p = 0 then σ (U (↑m) (↑t) o 7) else h (p.1 - 1, p.2)) (↑k, 0)) (k + 1) = h (↑k, 0)
  · simp; /-> ⊢ ↑k + 1 = 0 → σ (U (↑m) (↑t) o 7) = h (↑k, 0) -/ omega
  --> ⊢ Opt o ((fun p => if p = 0 then σ (U (↑m) (↑t) o 7) else h (p.1 - 1, p.2)) (0, 0)) ((fun p => if p = 0 then σ (U (↑m) (↑t) o 7) else h (p.1 - 1, p.2)) (-1, 1)) ((fun p => if p = 0 then σ (U (↑m) (↑t) o 7) else h (p.1 - 1, p.2)) (0, 1)) ((fun p => if p = 0 then σ (U (↑m) (↑t) o 7) else h (p.1 - 1, p.2)) (1, 1)) ((fun p => if p = 0 then σ (U (↑m) (↑t) o 7) else h (p.1 - 1, p.2)) (1, 0))
  · have y0 := x.top; have y6 := z.top
    --> y0 : σ (U (↑m) (↑t) o 0) = (fun k => h (-1 - ↑k, 1)) (0 + 1)
    --> y6 : σ (U (↑m) (↑t) o (7 + gg (↑t) 0)) = h (↑0, 0)
    simp at y0 y4 y5 y6 ⊢
    --> y0 : σ (U (↑m) (↑t) o 0) = h (-2, 1);  y4 : σ (U (↑m) (↑t) o 5) = h (-1, 1)
    --> y6 : σ (U (↑m) (↑t) o (7 + gg (↑t) 0)) = h (0, 0)
    --> ⊢ Opt o (σ (U (↑m) (↑t) o 7)) (h (-2, 1)) (h (-1, 1)) (h (0, 1)) (h (0, 0))
    rw [← y0, ← y4, ← y5, ← y6, Opt]
    --> ⊢ (o = 1 → σ (U (↑m) (↑t) o 7) = σ (U (↑m) (↑t) o 5)) ∧ (o = 2 ∨ o = 5 → σ (U (↑m) (↑t) o 7) = σ (U (↑m) (↑t) o 6)) ∧ (o = 3 ∨ o = 6 → σ (U (↑m) (↑t) o 7) = σ (U (↑m) (↑t) o (7 + gg (↑t) 0))) ∧ (4 ≤ o → σ (U (↑m) (↑t) o 7) = σ (U (↑m) (↑t) o 0))
    clear * - op; grind

theorem sweep (R : Row n y f) (r : List Lt) : ∀ m l, l.length + r.length = n → LB (Pr (Full n y) r.length) (St m l r) (run f m l r) := by
  induction r with (intro m l e φ K k; rw [run])
  | nil =>
    --> m : Ms;  l : List Lt;  e : l.length + [].length = n;  φ : Site → Site;  K : Submodule ℝ V
    --> k : ∀ (h : V), St m l [] h → ∃ v ∈ K, ∀ (p : Site), 1 ≤ p.2 ∨ p.2 = 0 ∧ 0 ≤ p.1 → v (φ p) = h p
    --> ⊢ (if m = 0 then f l else 0) ≤ NC (↑K ∩ {v | Pr (Full n y) [].length (v ∘ φ)})
    split_ifs with z
    swap; /-> z : ¬m = 0  ⊢ 0 ≤ NC (↑K ∩ {v | Pr (Full n y) [].length (v ∘ φ)}) -/ simp
    --> z : m = 0  ⊢ f l ≤ NC (↑K ∩ {v | Pr (Full n y) [].length (v ∘ φ)})
    refine R l e (φ ∘ turn) K fun h ⟨ρ, x⟩ => ?_
    --> h : V;  x✝ : (fun h => ∃ ρ, Sat l ρ fun k => h (↑k, 0)) h;  ρ : ℕ → ℝ;  x : Sat l ρ fun k => h (↑k, 0)
    --> ⊢ ∃ v ∈ K, ∀ (p : Site), 1 ≤ p.2 ∨ p.2 = 0 ∧ 0 ≤ p.1 → v ((φ ∘ turn) p) = h p
    have u (i) (hi) := (F.1 i hi).1
    --> u : ∀ i < 17, rep 0 i = i
    obtain ⟨v, a, b⟩ := k (fun p => h (-1 - p.1, p.2 - 1)) ⟨fun i => if i < 5 then ρ i else if i < 7 then h (4 - i, 0) else h (-1, -1),
      x.congr (fun j hj => by simp [z, u j (by omega), hj]) (by simp), by simp [z, u, Sat]⟩
    --> v : V;  a : v ∈ K;  b : ∀ (p : Site), 1 ≤ p.2 ∨ p.2 = 0 ∧ 0 ≤ p.1 → v (φ p) = h (-1 - p.1, p.2 - 1)
    exact ⟨v, a, fun p hp => (b (turn p) (by simp only [turn]; omega)).trans (by simp [turn])⟩
  | cons t r ih =>
    --> t : Lt
    --> ih : ∀ (m : Ms) (l : List Lt), l.length + r.length = n → LB (Pr (Full n y) r.length) (St m l r) (run f m l r)
    --> m : Ms;  l : List Lt;  e : l.length + (t :: r).length = n;  φ : Site → Site;  K : Submodule ℝ V
    --> k : ∀ (h : V), St m l (t :: r) h → ∃ v ∈ K, ∀ (p : Site), 1 ≤ p.2 ∨ p.2 = 0 ∧ 0 ≤ p.1 → v (φ p) = h p
    --> ⊢ ∑ o ∈ range 7, run f (ms (tr (↑m) (↑t) o)) (lt (tr (↑m) (↑t) o) :: l) r ≤ NC (↑K ∩ {v | Pr (Full n y) (t :: r).length (v ∘ φ)})
    by_cases d : ∀ o < 7, nm m t o = 1
    --> d : ∀ o < 7, nm (↑m) (↑t) o = 1
    · exact (sum_eq_zero fun o ho => run_dead F _ _ _ (d o (mem_range.1 ho))).trans_le (Nat.zero_le _)
    --> d : ¬∀ o < 7, nm (↑m) (↑t) o = 1
    have u (o) (ho) (k) := ((F.2.1 m m.2 t t.2 o ho).resolve_left k).2.1
    --> u : ∀ o < 7, ¬nm (↑m) (↑t) o = 1 → ∀ i < 5, ∀ j < i, five (↑m) (↑t) i ≠ five (↑m) (↑t) j ∨ i = j + 4 ∧ o < 4
    rw [List.length_cons, pr_succ]
    --> ⊢ … ≤ NC (star (↑K ∩ {v | Pr (Full n y) r.length (v ∘ φ ∘ shf)}) (φ (0, 0)) [φ (-1, 1), φ (0, 1), φ (1, 1), φ (1, 0)])
    refine le_trans (sum_le_sum fun o ho => ?_) (step_ge ((fine n y).pr _ K _) _ _ _ _ _ (five m t 4 = five m t 0) (five m t) (fun ρ => ?_) ?_)
    --> o : ℕ;  ho : o ∈ range 7
    --> ⊢ … ≤ if 4 ≤ o ∧ five (↑m) (↑t) 4 = five (↑m) (↑t) 0 then 0 else NC (↑K ∩ … ∩ ↑(optS o (φ (0, 0)) (φ (-1, 1)) (φ (0, 1)) (φ (1, 1)) (φ (1, 0))))
    · rw [mem_range] at ho
      --> ho : o < 7
      by_cases d : nm m t o = 1
      --> d : nm (↑m) (↑t) o = 1
      · exact (run_dead F _ _ _ d).trans_le (Nat.zero_le _)
      --> d : ¬nm (↑m) (↑t) o = 1
      rw [if_neg (by have := u o ho d 4 (by omega) 0; omega), Set.inter_right_comm]
      --> ⊢ … ≤ NC (↑K ∩ … ∩ {v | Pr (Full n y) r.length (v ∘ φ ∘ shf)})
      refine ih _ _ (by simp at e ⊢; omega) _ (K ⊓ optS o _ _ _ _ _) fun h x => ?_
      --> h : V;  x : St (ms (tr (↑m) (↑t) o)) (lt (tr (↑m) (↑t) o) :: l) r h
      --> ⊢ ∃ v ∈ K ⊓ optS o (φ (0, 0)) (φ (-1, 1)) (φ (0, 1)) (φ (1, 1)) (φ (1, 0)), ∀ (p : Site), 1 ≤ p.2 ∨ p.2 = 0 ∧ 0 ≤ p.1 → v ((φ ∘ shf) p) = h p
      obtain ⟨g, x, op, z⟩ := back F ho d x
      --> g : V;  x : St m l (t :: r) g;  op : Opt o (g (0, 0)) (g (-1, 1)) (g (0, 1)) (g (1, 1)) (g (1, 0))
      --> z : ∀ (p : Site), shf p ≠ 0 → g (shf p) = h p
      obtain ⟨v, a, b⟩ := k g x
      --> v : V;  a : v ∈ K;  b : ∀ (p : Site), 1 ≤ p.2 ∨ p.2 = 0 ∧ 0 ≤ p.1 → v (φ p) = g p
      exact ⟨v, ⟨a, by simpa [b]⟩, fun p hp => (b (shf p) (by simp only [shf]; omega)).trans (z p (by simp [shf]; /-> p : Site;  hp : 1 ≤ p.2 ∨ p.2 = 0 ∧ 0 ≤ p.1  ⊢ p.1 + 1 = 0 → ¬p.2 = 0 -/ omega))⟩
    --> ρ : ℕ → ℝ
    --> ⊢ ∃ v ∈ K, v (φ (-1, 1)) = ρ (five (↑m) (↑t) 0) ∧ v (φ (0, 1)) = ρ (five (↑m) (↑t) 1) ∧ v (φ (1, 1)) = ρ (five (↑m) (↑t) 2) ∧ v (φ (0, 0)) = ρ (five (↑m) (↑t) 3) ∧ v (φ (1, 0)) = ρ (five (↑m) (↑t) 4)
    · obtain ⟨s, x⟩ := sat_ex l fun i => ρ (rep m i)
      --> s : ℕ → ℝ;  x : Sat l (fun i => ρ (rep (↑m) i)) s
      obtain ⟨s', z⟩ := sat_ex r fun j => ρ (rep m (7 + gg t j))
      --> s' : ℕ → ℝ;  z : Sat r (fun j => ρ (rep (↑m) (7 + gg (↑t) j))) s'
      obtain ⟨v, a, b⟩ := k (fun p => if p.2 = 0 then if p.1 = 0 then ρ (rep m 7) else s' (p.1 - 1).toNat else
          if p.1 < 0 then s (-1 - p.1).toNat else ρ (rep m (5 + p.1.toNat)))
        ⟨ρ, x.congr (fun _ _ => rfl) (by simp; omega), rfl, rfl, rfl, _, fun _ _ => rfl, z.congr (fun _ _ => rfl) (by simp; /-> ⊢ ∀ (k : ℕ), ↑k + 1 = 0 → ρ (rep (↑m) 7) = s' k -/ omega)⟩
      --> v : V;  a : v ∈ K
      --> b : ∀ (p : Site), 1 ≤ p.2 ∨ p.2 = 0 ∧ 0 ≤ p.1 → v (φ p) = if p.2 = 0 then if p.1 = 0 then ρ (rep (↑m) 7) else s' (p.1 - 1).toNat else if p.1 < 0 then s (-1 - p.1).toNat else ρ (rep (↑m) (5 + p.1.toNat))
      exact ⟨v, a, by simp [b, five, x.top, z.top]⟩
    --> ⊢ ∀ i < 5, ∀ j < i, five (↑m) (↑t) i ≠ five (↑m) (↑t) j ∨ i = j + 4 ∧ five (↑m) (↑t) 4 = five (↑m) (↑t) 0
    · push Not at d
      --> d : ∃ o < 7, nm (↑m) (↑t) o ≠ 1
      obtain ⟨o, ho, d⟩ := d
      --> o : ℕ;  ho : o < 7;  d : nm (↑m) (↑t) o ≠ 1
      intro i hi j hj
      --> i : ℕ;  hi : i < 5;  j : ℕ;  hj : j < i
      refine or_iff_not_imp_left.2 fun x => ?_
      --> x : ¬five (↑m) (↑t) i ≠ five (↑m) (↑t) j  ⊢ i = j + 4 ∧ five (↑m) (↑t) 4 = five (↑m) (↑t) 0
      have := (u o ho d i hi j hj).resolve_left x
      --> this : i = j + 4 ∧ o < 4
      obtain ⟨rfl, rfl⟩ : i = 4 ∧ j = 0 := by omega
      --> ⊢ 4 = 0 + 4 ∧ five (↑m) (↑t) 4 = five (↑m) (↑t) 0
      omega

theorem rows (R : Row n y f) : ∀ k, Row n (y + k) (Z f k)
  | 0 => R
  | k + 1 => fun w e => (e ▸ sweep F (rows R k) w 0 [] (by simpa)).mono (fun _ ⟨_, x⟩ => ⟨_, x.2.2.2⟩) le_rfl

theorem count_ge (n y : ℕ) : Z (triv 1) y (.replicate n 0) ^ (y / n) ≤ count (y + 2) := by
  have := rows F (n := n * (y / n)) (y := 0) (f := triv 1) (by simp [Row, LB, Full, NC_base, triv]) y (.replicate _ 0) List.length_replicate shf ⊤
    fun h _ => ⟨fun p => h (p.1 - 1, p.2), trivial, by simp [shf]⟩
  --> this : Z (triv 1) y (List.replicate (n * (y / n)) 0) ≤ NC (↑⊤ ∩ {v | Full (n * (y / n)) (0 + y) (v ∘ shf)})
  replace this := (Z_pow ..).trans this
  --> this : 1 * Z (triv 1) y (List.replicate n 0) ^ (y / n) ≤ NC (↑⊤ ∩ {v | Full (n * (y / n)) (0 + y) (v ∘ shf)})
  rw [one_mul, zero_add] at this
  --> this : Z (triv 1) y (List.replicate n 0) ^ (y / n) ≤ NC (↑⊤ ∩ {v | Full (n * (y / n)) y (v ∘ shf)})
  have u := Nat.mul_div_le y n
  --> u : n * (y / n) ≤ y
  generalize n * (y / n) = L at this u
  --> L : ℕ;  this : Z (triv 1) y (List.replicate n 0) ^ (y / n) ≤ NC (↑⊤ ∩ {v | Full L y (v ∘ shf)})
  --> u : L ≤ y
  have := this.trans ((fine ..).mono (w := fun p => (3 * p.1 + p.2 : ℤ)) (arr_proper ⊤ (square (y + 2)).finite_toSet id)
    ⟨trivial, fun p _ q _ e => Int.cast_injective.ne (by unfold Adj at e; simp; omega)⟩).1
  --> this : … ≤ NC (↑⊤ ∩ {v | Full L y (v ∘ shf)} ∩ (↑⊤ ∩ {v | Proper (↑(square (y + 2))) (v ∘ id)}))
  rw [count_eq]
  --> ⊢ Z (triv 1) y (List.replicate n 0) ^ (y / n) ≤ NC {v | Proper (↑(square (y + 2))) v}
  refine this.trans_eq (congrArg NC (Set.ext fun v => ?_))
  --> v : V
  --> ⊢ v ∈ ↑⊤ ∩ {v | Full L y (v ∘ shf)} ∩ (↑⊤ ∩ {v | Proper (↑(square (y + 2))) (v ∘ id)}) ↔ v ∈ {v | Proper (↑(square (y + 2))) v}
  simp
  --> ⊢ Proper (↑(square (y + 2))) v → Full L y (v ∘ shf)
  refine fun s => full_of _ _ _ fun p a q b c => s _ ?_ _ ?_ ?_ <;> simp [Adj, shf, square] at a b c ⊢ <;> omega

open Filter Topology in
theorem growth (n0 : 0 < n) {v : ℝ} (v0 : 0 ≤ v) (hv : value < v) : ∀ᶠ y in atTop, Z (triv 1) y (.replicate n 0) ≤ Real.exp (v * n * y) := by
  obtain ⟨u, a, b⟩ := exists_between hv
  --> u : ℝ;  a : value < u;  b : u < v
  have t (c : ℝ) := (tendsto_const_div_atTop_nhds_zero_nat c).const_sub 1
  --> t : ∀ (c : ℝ), Tendsto (fun x => 1 - c / ↑x) atTop (𝓝 (1 - 0))
  filter_upwards [(tendsto_add_atTop_nat 2).eventually ((eventually_lt_of_limsup_lt a (isBoundedUnder_of ⟨_, count_le⟩)).and
    ((((t 2).mul (t (n + 2))).mul_const v).eventually_const_le (u := u) (by simpa)))] with y ⟨p, q⟩
  --> y : ℕ;  p : Real.log ↑(count (y + 2)) / ↑(y + 2) ^ 2 < u
  --> q : u ≤ (1 - 2 / ↑(y + 2)) * (1 - (↑n + 2) / ↑(y + 2)) * v
  contrapose! p
  --> p : Real.exp (v * ↑n * ↑y) < ↑(Z (triv 1) y (List.replicate n 0))
  --> ⊢ u ≤ Real.log ↑(count (y + 2)) / ↑(y + 2) ^ 2
  have k : (y - n : ℝ) / n ≤ (y / n : ℕ) := by
    rw [div_le_iff₀ (by positivity), sub_le_iff_le_add]; /-> ⊢ ↑y ≤ ↑(y / n) * ↑n + ↑n -/ exact_mod_cast (Nat.lt_div_mul_add n0).le
  have := (Real.exp_pos _).trans p
  --> this : 0 < ↑(Z (triv 1) y (List.replicate n 0))
  grw [← count_ge F n y, q, Nat.cast_pow, Real.log_pow, ← p, Real.log_exp, ← k]
  --> ⊢ (1 - 2 / ↑(y + 2)) * (1 - (↑n + 2) / ↑(y + 2)) * v ≤ (↑y - ↑n) / ↑n * (v * ↑n * ↑y) / ↑(y + 2) ^ 2
  · apply le_of_eq; push_cast; field_simp; /-> ⊢ (↑y + 2 - 2) * (↑y + 2 - (↑n + 2)) * v = ↑y * v * (↑y - ↑n) -/ ring
  --> ⊢ 0 < ↑(Z (triv 1) y (List.replicate n 0) ^ (y / n))
  · push_cast; /-> ⊢ 0 < ↑(Z (triv 1) y (List.replicate n 0)) ^ (y / n) -/ positivity

end AO

end

section -- L.Main

/-! Importance sampling and a reflection argument. -/
namespace AO
open Numerics Finset Chance MeasureTheory

def Agree (R n : ℕ) (d e : Draw) : Prop := ∀ i < n, randint e i R = randint d i R

theorem law_agree {R : ℕ} (r : 0 < R) (n : ℕ) (d : Draw) : law.real {e | Agree R n d e} = 1 / R ^ n := by
  have : ProbabilityTheory.iIndepFun (fun j d => randint d j R) law :=
    indep_uniform.comp (fun _ u => ⌊(R : ℝ) * u⌋₊ % R) fun _ => (measurable_from_nat (f := … (left out)
  have := congrArg ENNReal.toReal (this.meas_biInter (S := range n) (s := fun i => {e | randint e i R = randint d i R})
    fun i _ => ⟨{randint d i R}, trivial, rfl⟩)
  --> this : (law (⋂ i ∈ range n, {e | randint e i R = randint d i R})).toReal = (∏ i ∈ range n, law {e | randint e i R = randint d i R}).toReal
  simp only [ENNReal.toReal_prod, ← measureReal_def, law_randint _ (randint_lt d _ r)] at this
  --> this : law.real (⋂ i ∈ range n, {e | randint e i R = randint d i R}) = ∏ i ∈ range n, 1 / ↑R
  convert this
  --> ⊢ {e | Agree R n d e} = ⋂ i ∈ range n, {e | randint e i R = randint d i R}
  · ext; /-> ⊢ x✝ ∈ {e | Agree R n d e} ↔ x✝ ∈ ⋂ i ∈ range n, {e | randint e i R = randint d i R} -/ simp [Agree]
  --> ⊢ 1 / ↑R ^ n = ∏ i ∈ range n, 1 / ↑R
  · simp

/-- A kernel with many two-cycles of large weight has a large spectral radius. -/
theorem spectral (s : Finset ℕ) (S : ℕ → ℕ → Prop) [DecidableRel S] (z k : ℕ → ℕ → ℝ) {c L : ℝ} (L0 : 0 < L) (z0 : ∀ j x, 0 ≤ z j x)
    (z1 : ∀ x, z 0 x = 1) (k0 : ∀ x y, 0 ≤ k x y) (st : ∀ j x, ∑ y ∈ s with S x y, k x y * z j y ≤ L * z (j + 1) x)
    (h : ∀ x y, S x y → S y x ∧ c ^ 2 ≤ k x y * k y x) (su : ∀ x ∈ s, ∀ y, S x y → Summable (z · x)) :
    ∑ x ∈ s, ∑ y ∈ s with S x y, c ≤ #s * L := by
  let u x := ∑' j, z j x
  have u1 {x y} (i) (a : S x y) : u x = 1 + ∑' j, z (j + 1) x := z1 x ▸ (su x i y a).tsum_eq_zero_add
  have u0 {x y} (i) (a : S x y) : 0 < u x := u1 i a ▸ add_pos_of_pos_of_nonneg one_pos (tsum_nonneg fun _ => z0 ..)
  have a : ∑ x ∈ s, ∑ y ∈ s with S x y, k x y * u y / u x ≤ #s • L := sum_le_card_nsmul _ _ _ fun x i => by
    --> x : ℕ;  i : x ∈ s  ⊢ ∑ y ∈ s with S x y, k x y * u y / u x ≤ L
    obtain e | ⟨y, e⟩ := eq_empty_or_nonempty {y ∈ s | S x y}
    --> e : {y ∈ s | S x y} = ∅
    · simp [e, L0.le]
    --> y : ℕ;  e : y ∈ {y ∈ s | S x y}
    replace e := (mem_filter.1 e).2
    --> e : S x y
    have := hasSum_le (st · x) (hasSum_sum fun y b => (su y (mem_filter.1 b).1 x (h x y (mem_filter.1 b).2).1).hasSum.mul_left _)
      (((summable_nat_add_iff 1).2 (su x i y e)).hasSum.mul_left L)
    --> this : ∑ i ∈ s with S x i, k x i * ∑' (b : ℕ), z b i ≤ L * ∑' (b : ℕ), z (b + 1) x
    rw [← sum_div, div_le_iff₀ (u0 i e), u1 i e]
    --> ⊢ ∑ i ∈ s with S x i, k x i * u i ≤ L * (1 + ∑' (j : ℕ), z (j + 1) x)
    exact this.trans (by linarith)
  have b := a
  --> b : ∑ x ∈ s, ∑ y ∈ s with S x y, k x y * u y / u x ≤ #s • L
  rw [sum_comm' (t' := s) (s' := fun x => {y ∈ s | S x y}) (by clear * - h; grind)] at b
  --> b : ∑ y ∈ s, ∑ x ∈ s with S y x, k x y * u y / u x ≤ #s • L
  have : ∑ x ∈ s, ∑ y ∈ s with S x y, (c + c) ≤ ∑ x ∈ s, ∑ y ∈ s with S x y, (k x y * u y / u x + k y x * u x / u y) := by
    gcongr 2 with x i y e
    --> x : ℕ;  i : x ∈ s;  y : ℕ;  e : y ∈ {y ∈ s | S x y}  ⊢ c + c ≤ k x y * u y / u x + k y x * u x / u y
    rw [mem_filter] at e
    --> e : y ∈ s ∧ S x y
    have := u0 i e.2; have := u0 e.1 (h x y e.2).1; have := k0 x y; have := k0 y x
    --> this✝² : 0 < u x;  this✝¹ : 0 < u y;  this✝ : 0 ≤ k x y;  this : 0 ≤ k y x
    rw [← two_mul]
    --> ⊢ 2 * c ≤ k x y * u y / u x + k y x * u x / u y
    exact two_mul_le_add_of_sq_le_mul (by positivity) (by positivity) ((h x y e.2).2.trans_eq (by field_simp))
  simp only [sum_add_distrib, nsmul_eq_mul] at this a b
  --> this : ∑ x ∈ s, ∑ x ∈ s with S x x, c + ∑ x ∈ s, ∑ x ∈ s with S x x, c ≤ ∑ x ∈ s, ∑ x_1 ∈ s with S x x_1, k x x_1 * u x_1 / u x + ∑ x ∈ s, ∑ x_1 ∈ s with S x x_1, k x_1 x * u x / u x_1
  --> a : ∑ x ∈ s, ∑ y ∈ s with S x y, k x y * u y / u x ≤ ↑(#s) * L
  --> b : ∑ y ∈ s, ∑ x ∈ s with S y x, k x y * u y / u x ≤ ↑(#s) * L
  linarith

theorem pick_sum (f : ℕ → ℕ) (c1 c2 c3 c4 c5 c6 : ℕ) :
    let p := pick c1 c2 c3 c4 c5 c6
    ∑ x ∈ range 1048576, (f (p x % 8) : ℝ) / (p x / 8 : ℕ) ≤ ∑ o ∈ range 7, (f o : ℝ) := by
  simp only [pick]
  generalize 1048576 = R
  --> R : ℕ  ⊢ (long)
  obtain ⟨g, g1, g2⟩ : ∃ g : ℕ → ℕ → ℕ → ℕ → NNReal, (∀ o u v, ∑ x ∈ range R, (g o u v x : ℝ) ≤ f o) ∧
      ∀ o u v x, o < 8 ∧ u ≤ x ∧ x < v → (f ((o + 8 * (v - u)) % 8) : ℝ) / ((o + 8 * (v - u)) / 8 : ℕ) = g o u v x := by
    refine ⟨fun o u v x => if x ∈ Ico u v then f o / (v - u : ℕ) else 0, fun o u v => ?_, fun o u v x p => ?_⟩
    --> o u v : ℕ
    --> ⊢ ∑ x ∈ range R, ↑((fun o u v x => if x ∈ Ico u v then ↑(f o) / ↑(v - u) else 0) o u v x) ≤ ↑(f o)
    · norm_cast
      --> ⊢ ∑ x ∈ range R, (fun o u v x => if x ∈ Ico u v then ↑(f o) / ↑(v - u) else 0) o u v x ≤ ↑(f o)
      grw [sum_ite_mem, inter_subset_right, sum_const, Nat.card_Ico, nsmul_eq_mul, mul_div_left_comm, div_self_le_one, mul_one]
    --> o u v x : ℕ;  p : o < 8 ∧ u ≤ x ∧ x < v
    --> ⊢ … = ↑((fun o u v x => if x ∈ Ico u v then ↑(f o) / ↑(v - u) else 0) o u v x)
    · simp only [mem_Ico, p, and_self, if_true, NNReal.coe_div, NNReal.coe_natCast]
      --> ⊢ ↑(f ((o + 8 * (v - u)) % 8)) / ↑((o + 8 * (v - u)) / 8) = ↑(f o) / ↑(v - u)
      exact congrArg₂ (fun a b : ℕ => (f a : ℝ) / b) (by omega) (by omega)
  refine le_trans (sum_le_sum (g := fun x => (g 0 c6 R x + g 1 c5 c6 x + g 2 c4 c5 x + g 3 c3 c4 x + g 4 c2 c3 x + g 5 c1 c2 x + g 6 0 c1 x : ℝ))
    fun x hx => ?_) ?_
  --> x : ℕ;  hx : x ∈ range R  ⊢ (long)
  · rw [mem_range] at hx
    --> hx : x < R  ⊢ (long)
    split_ifs <;> rw [g2 _ _ _ x (by omega)] <;>
      linarith [(g 0 c6 R x).coe_nonneg, (g 6 0 c1 x).coe_nonneg, (g 5 c1 c2 x).coe_nonneg, (g 4 c2 c3 x).coe_nonneg,
        (g 3 c3 c4 x).coe_nonneg, (g 2 c4 c5 x).coe_nonneg, (g 1 c5 c6 x).coe_nonneg]
  --> ⊢ ∑ i ∈ range R, (↑(g 0 c6 R i) + ↑(g 1 c5 c6 i) + ↑(g 2 c4 c5 i) + ↑(g 3 c3 c4 i) + ↑(g 4 c2 c3 i) + ↑(g 5 c1 c2 i) + ↑(g 6 0 c1 i)) ≤ ∑ o ∈ range 7, ↑(f o)
  · simp only [sum_add_distrib, sum_range_succ, sum_range_zero, zero_add]
    --> ⊢ ∑ x ∈ range R, ↑(g 0 c6 R x) + ∑ x ∈ range R, ↑(g 1 c5 c6 x) + ∑ x ∈ range R, ↑(g 2 c4 c5 x) + ∑ x ∈ range R, ↑(g 3 c3 c4 x) + ∑ x ∈ range R, ↑(g 4 c2 c3 x) + ∑ x ∈ range R, ↑(g 5 c1 c2 x) + ∑ x ∈ range R, ↑(g 6 0 c1 x) ≤ ↑(f 0) + ↑(f 1) + ↑(f 2) + ↑(f 3) + ↑(f 4) + ↑(f 5) + ↑(f 6)
    gcongr <;> apply g1

attribute [local irreducible] W H
irreducible_def R : ℕ := 1048576

theorem R0 : 0 < R := by simp [R_def]
theorem W0 : 0 < W := by simp [W]
theorem H0 : 0 < H := by simp [H]

theorem step_sum {u v : Ms → Lt → ℕ} {i : ℕ} (h : ∀ m t, (i + 1 = W → m = 0) → u m t = v m t) (e f g : ℕ) :
    let s := step i e f g
    ∑ x ∈ range R, (u (ms (s x)) (lt (s x)) : ℝ) / cnt (s x) ≤ (∑ o ∈ range 7, v (ms (tr (ms e) (lt f) o)) (lt (tr (ms e) (lt f) o)) : ℕ) := by
  have w (e a c) : (u (ms (out i e a c)) (lt (out i e a c)) : ℝ) / cnt (out i e a c) ≤ v (ms e) (lt e) / c := by
    by_cases k : i + 1 = W ∧ e % 65536 ≠ 0
    --> k : i + 1 = W ∧ e % 65536 ≠ 0
    · simp [out, k, cnt]; /-> ⊢ 0 ≤ ↑(v (ms e) (lt e)) / ↑c -/ positivity
    --> k : ¬(i + 1 = W ∧ e % 65536 ≠ 0)
    have : ms (out i e a c) = ms e ∧ lt (out i e a c) = lt e ∧ cnt (out i e a c) = c := by
      simp only [ms, lt, cnt, out, k, if_false, Fin.ext_iff]; /-> ⊢ (e % 33554432 + 33554432 * (dl a (e / 65536 % 512) % 8192) + 274877906944 * c) % 65536 = e % 65536 ∧ (e % 33554432 + 33554432 * (dl a (e / 65536 % 512) % 8192) + 274877906944 * c) / 65536 % 512 = e / 65536 % 512 ∧ (e % 33554432 + 33554432 * (dl a (e / 65536 % 512) % 8192) + 274877906944 * c) / 274877906944 = c -/ omega
    simp only [this]
    --> ⊢ ↑(u (ms e) (lt e)) / ↑c ≤ ↑(v (ms e) (lt e)) / ↑c
    rw [h _ _ fun a => Fin.ext (not_not.1 fun b => k ⟨a, b⟩)]
  rw [R_def, Nat.cast_sum]
  --> ⊢ let s := step i e f g; ∑ x ∈ range 1048576, … ≤ ∑ x ∈ range 7, ↑(v (ms (tr (↑(ms e)) (↑(lt f)) x)) (lt (tr (↑(ms e)) (↑(lt f)) x)))
  unfold step
  exact (sum_le_sum fun _ _ => w ..).trans (pick_sum (fun o => v (ms (tr (ms e) (lt f) o)) (lt (tr (ms e) (lt f) o))) ..)

noncomputable section

/-- The entries, newest first, after `n` steps whose noise is the digits of `X`. -/
def sim (σ : ℕ → ℕ) : ℕ → ℕ → ℕ → ℕ
  | 0, _, j => σ (min j W)
  | n + 1, X, 0 => let s := sim σ n (X / R); step (n % W) (if n % W = 0 then 0 else s 0) (s (2 * (n % W))) (s (2 * (n % W) + 1)) (X % R)
  | n + 1, X, j + 1 => sim σ n (X / R) j

def pw (σ : ℕ → ℕ) : ℕ → ℕ → ℕ
  | 0, _ => 1
  | n + 1, X => cnt (sim σ (n + 1) X 0) * pw σ n (X / R)

def wd (σ : ℕ → ℕ) (n k : ℕ) : List Lt := (List.range k).map fun j => lt (σ (j + n))

theorem wd_succ (σ : ℕ → ℕ) (n k : ℕ) : wd σ n (k + 1) = lt (σ n) :: wd σ (n + 1) k := by
  simp [wd, List.range_succ_eq_map, Nat.succ_add, add_assoc]

def rem (y i : ℕ) (m : Ms) (a l r : List Lt) : ℕ := if i = 0 then Z (triv 1) y a else run (Z (triv 1) (y - 1)) m l r

def Rem (Y n : ℕ) (σ : ℕ → ℕ) : ℕ := rem (Y - n / W) (n % W) (ms (σ 0)) (wd σ 0 W) (wd σ 0 (n % W)) (wd σ (2 * (n % W)) (W - n % W))

theorem digit {x : ℕ} (h : x < R) (X : ℕ) : (X * R + x) / R = X ∧ (X * R + x) % R = x := (Nat.div_mod_unique R0).2 ⟨by ring, h⟩

theorem sample (σ : ℕ → ℕ) (Y n : ℕ) (h : n ≤ W * Y) : ∑ X ∈ range (R ^ n), (Rem Y n (sim σ n X) : ℝ) / pw σ n X ≤ Z (triv 1) Y (wd σ 0 W) := by
  induction' n with n ih
  --> h : 0 ≤ W * Y
  --> ⊢ ∑ X ∈ range (R ^ 0), ↑(Rem Y 0 (sim σ 0 X)) / ↑(pw σ 0 X) ≤ ↑(Z (triv 1) Y (wd σ 0 W))
  · simp [Rem, rem, pw]
    --> ⊢ Z (triv 1) Y (wd (sim σ 0 0) 0 W) ≤ Z (triv 1) Y (wd σ 0 W)
    exact (congrArg _ (List.map_congr_left (by simp +contextual [sim, le_of_lt]))).le
  --> ih : n ≤ W * Y → ∑ X ∈ range (R ^ n), ↑(Rem Y n (sim σ n X)) / ↑(pw σ n X) ≤ ↑(Z (triv 1) Y (wd σ 0 W))
  --> h : n + 1 ≤ W * Y
  --> ⊢ ∑ X ∈ range (R ^ (n + 1)), ↑(Rem Y (n + 1) (sim σ (n + 1) X)) / ↑(pw σ (n + 1) X) ≤ ↑(Z (triv 1) Y (wd σ 0 W))
  have (f : ℕ → ℝ) (k) : ∑ X ∈ range (k * R), f X = ∑ X ∈ range k, ∑ x ∈ range R, f (X * R + x) := by
    induction k <;> simp [add_mul, sum_range_add, *]
  rw [pow_succ, this]
  --> ⊢ ∑ X ∈ range (R ^ n), ∑ x ∈ range R, ↑(Rem Y (n + 1) (sim σ (n + 1) (X * R + x))) / ↑(pw σ (n + 1) (X * R + x)) ≤ ↑(Z (triv 1) Y (wd σ 0 W))
  refine le_trans (sum_le_sum fun X _ => ?_) (ih (by omega))
  --> X : ℕ;  x✝ : X ∈ range (R ^ n)  ⊢ … ≤ ↑(Rem Y n (sim σ n X)) / ↑(pw σ n X)
  obtain ⟨y, hy⟩ : ∃ y, Y - n / W = y + 1 := Nat.exists_eq_add_one.2 (Nat.sub_pos_of_lt (Nat.div_lt_of_lt_mul h))
  have i1 := Nat.mod_lt n W0
  --> i1 : n % W < W
  have i2 : n % W + 1 = W ∧ ((n + 1) / W = n / W + 1 ∧ (n + 1) % W = 0) ∨ (n + 1) / W = n / W ∧ (n + 1) % W = n % W + 1 := by
    have := Nat.mod_add_div n W
    --> this : n % W + W * (n / W) = n
    simp only [Nat.div_mod_unique W0, mul_add]; /-> ⊢ n % W + 1 = W ∧ 0 + (W * (n / W) + W * 1) = n + 1 ∧ 0 < W ∨ n % W + 1 + W * (n / W) = n + 1 ∧ n % W + 1 < W -/ omega
  generalize hi : n % W = i at i1 i2
  --> i : ℕ;  hi : n % W = i;  i1 : i < W
  --> i2 : i + 1 = W ∧ (n + 1) / W = n / W + 1 ∧ (n + 1) % W = 0 ∨ (n + 1) / W = n / W ∧ (n + 1) % W = i + 1
  generalize hs : sim σ n X = s
  --> s : ℕ → ℕ;  hs : sim σ n X = s  ⊢ … ≤ ↑(Rem Y n s) / ↑(pw σ n X)
  have := step_sum (i := i) (v := fun m t => run (Z (triv 1) y) m (t :: wd s 0 i) (wd s (2 * i + 1) (W - (i + 1))))
    (u := fun m t => rem (Y - (n + 1) / W) ((n + 1) % W) m (t :: wd s 0 i) (t :: wd s 0 i) (wd s (2 * i + 1) (W - (i + 1))))
    (by rcases i2 with k | k <;> simp +contextual [rem, k, ← Nat.sub_sub Y, hy, wd, run]) (if i = 0 then 0 else s 0) (s (2 * i)) (s (2 * i + 1))
  convert div_le_div_of_nonneg_right this (pw σ n X).cast_nonneg using 1
  --> ⊢ … = (∑ x ∈ range R, ↑(rem (Y - (n + 1) / W) ((n + 1) % W) (ms (step i (if i = 0 then 0 else s 0) (s (2 * i)) (s (2 * i + 1)) x)) (lt (step i (if i = 0 then 0 else s 0) (s (2 * i)) (s (2 * i + 1)) x) :: wd s 0 i) (lt (step i (if i = 0 then 0 else s 0) (s (2 * i)) (s (2 * i + 1)) x) :: wd s 0 i) (wd s (2 * i + 1) (W - (i + 1)))) / ↑(cnt (step i (if i = 0 then 0 else s 0) (s (2 * i)) (s (2 * i + 1)) x))) / ↑(pw σ n X)
  · rw [sum_div]
    refine sum_congr rfl fun x hx => ?_
    --> x : ℕ;  hx : x ∈ range R  ⊢ … = … / ↑(pw σ n X)
    have d := digit (mem_range.1 hx) X
    --> d : (X * R + x) / R = X ∧ (X * R + x) % R = x
    have w (a k) : wd (sim σ (n + 1) (X * R + x)) (a + 1) k = wd s a k := by simp only [wd, ← add_assoc, sim, d, hs]; /-> ⊢ List.map (fun j => lt (s (j.add a))) (List.range k) = List.map (fun j => lt (s (j + a))) (List.range k) -/ rfl
    simp only [pw, sim, d, hi, hs, div_div, Nat.cast_mul, Rem, rem]
    rcases i2 with ⟨j, k⟩ | k
    --> j : i + 1 = W;  k : (n + 1) / W = n / W + 1 ∧ (n + 1) % W = 0  ⊢ (long)
    · simp only [k, if_true]; rw [← j]; /-> ⊢ ↑(Z (triv 1) (Y - (n / (i + 1) + 1)) (wd (sim σ (n + 1) (X * R + x)) 0 (i + 1))) / (… * ↑(pw σ n X)) = ↑(Z (triv 1) (Y - (n / (i + 1) + 1)) (lt (step i (if i = 0 then 0 else s 0) (s (2 * i)) (s (2 * i + 1)) x) :: wd s 0 i)) / (↑(cnt (step i (if i = 0 then 0 else s 0) (s (2 * i)) (s (2 * i + 1)) x)) * ↑(pw σ n X)) -/ simp only [wd_succ, w, sim, d, hi, hs]
    --> k : (n + 1) / W = n / W ∧ (n + 1) % W = i + 1  ⊢ (long)
    · simp only [k, Nat.succ_ne_zero, if_false, wd_succ, Nat.mul_succ, w, sim, d, hi, hs]
  --> ⊢ ↑(Rem Y n s) / ↑(pw σ n X) = ↑(∑ o ∈ range 7, run (Z (triv 1) y) (ms (tr (↑(ms (if i = 0 then 0 else s 0))) (↑(lt (s (2 * i)))) o)) (lt (tr (↑(ms (if i = 0 then 0 else s 0))) (↑(lt (s (2 * i)))) o) :: wd s 0 i) (wd s (2 * i + 1) (W - (i + 1)))) / ↑(pw σ n X)
  · rw [Rem, rem, hi, hy, show W - i = W - (i + 1) + 1 by omega, wd_succ]
    --> ⊢ ↑(if i = 0 then Z (triv 1) (y + 1) (wd s 0 W) else run (Z (triv 1) (y + 1 - 1)) (ms (s 0)) (wd s 0 i) (lt (s (2 * i)) :: wd s (2 * i + 1) (W - (i + 1)))) / ↑(pw σ n X) = …
    split_ifs with k
    --> k : i = 0
    --> ⊢ ↑(Z (triv 1) (y + 1) (wd s 0 W)) / ↑(pw σ n X) = ↑(∑ x ∈ range 7, run (Z (triv 1) y) (ms (tr (↑(ms 0)) (↑(lt (s (2 * i)))) x)) (lt (tr (↑(ms 0)) (↑(lt (s (2 * i)))) x) :: wd s 0 i) (wd s (2 * i + 1) (W - (i + 1)))) / ↑(pw σ n X)
    · subst k; rw [show W = W - 1 + 1 by omega, wd_succ]; /-> hi : n % W = 0;  i1 : 0 < W;  i2 : 0 + 1 = W ∧ (n + 1) / W = n / W + 1 ∧ (n + 1) % W = 0 ∨ (n + 1) / W = n / W ∧ (n + 1) % W = 0 + 1  ⊢ ↑(Z (triv 1) (y + 1) (lt (s 0) :: wd s (0 + 1) (W - 1))) / ↑(pw σ n X) = ↑(∑ x ∈ range 7, run (Z (triv 1) y) (ms (tr (↑(ms 0)) (↑(lt (s (2 * 0)))) x)) (lt (tr (↑(ms 0)) (↑(lt (s (2 * 0)))) x) :: wd s 0 0) (wd s (2 * 0 + 1) (W - 1 + 1 - (0 + 1)))) / ↑(pw σ n X) -/ rfl
    --> k : ¬i = 0
    --> ⊢ ↑(run (Z (triv 1) (y + 1 - 1)) (ms (s 0)) (wd s 0 i) …) / ↑(pw σ n X) = ↑(∑ x ∈ range 7, run (Z (triv 1) y) (ms (tr (↑(ms (s 0))) (↑(lt (s (2 * i)))) x)) (lt (tr (↑(ms (s 0))) (↑(lt (s (2 * i)))) x) :: wd s 0 i) (wd s (2 * i + 1) (W - (i + 1)))) / ↑(pw σ n X)
    · rfl

def code (d : Draw) (o : ℕ) : ℕ → ℕ
  | 0 => 0
  | n + 1 => code d o n * R + randint d (o + n) R

theorem code_lt (d : Draw) (o : ℕ) : ∀ n, code d o n < R ^ n
  | 0 => Nat.one_pos
  | n + 1 => by rw [code, pow_succ]; /-> ⊢ code d o n * R + randint d (o + n) R < R ^ n * R -/ nlinarith [code_lt d o n, randint_lt d (o + n) R0]

theorem code_dig (d : Draw) (o n : ℕ) : code d o (n + 1) / R = code d o n ∧ code d o (n + 1) % R = randint d (o + n) R :=
  digit (randint_lt _ _ R0) _

theorem code_inj {d e : Draw} {o n : ℕ} (h : code d o n = code e o n) : ∀ i < n, randint d (o + i) R = randint e (o + i) R := by
  induction' n with n ih
  --> h : code d o 0 = code e o 0  ⊢ ∀ i < 0, randint d (o + i) R = randint e (o + i) R
  · simp
  --> ih : code d o n = code e o n → ∀ i < n, randint d (o + i) R = randint e (o + i) R
  --> h : code d o (n + 1) = code e o (n + 1)  ⊢ ∀ i < n + 1, randint d (o + i) R = randint e (o + i) R
  · have := code_dig d o n; have := code_dig e o n; /-> this✝ : code d o (n + 1) / R = code d o n ∧ code d o (n + 1) % R = randint d (o + n) R;  this : code e o (n + 1) / R = code e o n ∧ code e o (n + 1) % R = randint e (o + n) R -/ grind

open trial

theorem E_sim (d : Draw) (k : ℕ) (σ : ℕ → ℕ) (h : ∀ j, σ j = if k % 2 = 0 then 0 else E d (k - 1) (W * H + W - j)) (n : ℕ) :
    (∀ j, E d k (n + W - j) = sim σ n (code d ((k + 1) / 2 % 2 * (W * H)) n) j) ∧
    ∏ i ∈ range n, cnt (E d k (i + 1 + W)) = pw σ n (code d ((k + 1) / 2 % 2 * (W * H)) n) := by
  induction' n with n ih
  --> ⊢ (∀ (j : ℕ), E d k (0 + W - j) = sim σ 0 (code d ((k + 1) / 2 % 2 * (W * H)) 0) j) ∧ ∏ i ∈ range 0, cnt (E d k (i + 1 + W)) = pw σ 0 (code d ((k + 1) / 2 % 2 * (W * H)) 0)
  · exact ⟨fun j => by rw [E, sim, h, if_pos (by omega)]; congr 2; omega, rfl⟩
  --> ih : (∀ (j : ℕ), E d k (n + W - j) = sim σ n (code d ((k + 1) / 2 % 2 * (W * H)) n) j) ∧ ∏ i ∈ range n, cnt (E d k (i + 1 + W)) = pw σ n (code d ((k + 1) / 2 % 2 * (W * H)) n)
  --> ⊢ (∀ (j : ℕ), E d k (n + 1 + W - j) = sim σ (n + 1) (code d ((k + 1) / 2 % 2 * (W * H)) (n + 1)) j) ∧ ∏ i ∈ range (n + 1), cnt (E d k (i + 1 + W)) = pw σ (n + 1) (code d ((k + 1) / 2 % 2 * (W * H)) (n + 1))
  refine (and_iff_left_of_imp fun a => by rw [prod_range_succ_comm, pw, ← a, ih.2, (code_dig ..).1]; rfl).2 ?_
  --> ⊢ ∀ (j : ℕ), E d k (n + 1 + W - j) = sim σ (n + 1) (code d ((k + 1) / 2 % 2 * (W * H)) (n + 1)) j
  rintro (_ | j) <;> simp only [sim, code_dig, ← ih.1]
  --> ⊢ E d k (n + 1 + W - 0) = step (n % W) (if n % W = 0 then 0 else E d k (n + W - 0)) (E d k (n + W - 2 * (n % W))) (E d k (n + W - (2 * (n % W) + 1))) (randint d ((k + 1) / 2 % 2 * (W * H) + n) R)
  · rw [E, if_neg (by omega), R_def]; simp
  --> j : ℕ  ⊢ E d k (n + 1 + W - (j + 1)) = E d k (n + W - j)
  · congr 1; /-> ⊢ n + 1 + W - (j + 1) = n + W - j -/ omega

def fin (X : ℕ) : ℕ → ℕ := sim 0 (W * H) X
def Link (X Y : ℕ) : Prop := pw 0 (W * H) X ≠ 0 ∧ wd (sim (fin X) (W * H) Y) 0 W = wd (fin Y) 0 W
def ker (X Y : ℕ) : ℝ := (pw (fin X) (W * H) Y : ℝ)⁻¹
def Good (L : ℝ) (X Y : ℕ) : Prop := Link X Y ∧ Link Y X ∧ (1000000000 * L / R ^ (W * H)) ^ 2 ≤ ker X Y * ker Y X

theorem passes {d : Draw} (p : Passes d) : Good (Real.exp (1.74759465 * (W * H : ℕ))) (code d 0 (W * H)) (code d (W * H) (W * H)) := by
  have e0 := E_sim d 0 0 (by simp) (W * H)
  --> e0 : (∀ (j : ℕ), E d 0 (W * H + W - j) = sim 0 (W * H) (code d ((0 + 1) / 2 % 2 * (W * H)) (W * H)) j) ∧ ∏ i ∈ range (W * H), cnt (E d 0 (i + 1 + W)) = pw 0 (W * H) (code d ((0 + 1) / 2 % 2 * (W * H)) (W * H))
  have e2 := E_sim d 2 0 (by simp) (W * H)
  --> e2 : (∀ (j : ℕ), E d 2 (W * H + W - j) = sim 0 (W * H) (code d ((2 + 1) / 2 % 2 * (W * H)) (W * H)) j) ∧ ∏ i ∈ range (W * H), cnt (E d 2 (i + 1 + W)) = pw 0 (W * H) (code d ((2 + 1) / 2 % 2 * (W * H)) (W * H))
  have e1 := E_sim d 1 (fin _) (fun j => (e0.1 j).symm) (W * H)
  --> e1 : (∀ (j : ℕ), E d 1 (W * H + W - j) = sim (fin (code d ((0 + 1) / 2 % 2 * (W * H)) (W * H))) (W * H) (code d ((1 + 1) / 2 % 2 * (W * H)) (W * H)) j) ∧ ∏ i ∈ range (W * H), cnt (E d 1 (i + 1 + W)) = pw (fin (code d ((0 + 1) / 2 % 2 * (W * H)) (W * H))) (W * H) (code d ((1 + 1) / 2 % 2 * (W * H)) (W * H))
  have e3 := E_sim d 3 (fin _) (fun j => (e2.1 j).symm) (W * H)
  --> e3 : (∀ (j : ℕ), E d 3 (W * H + W - j) = sim (fin (code d ((2 + 1) / 2 % 2 * (W * H)) (W * H))) (W * H) (code d ((3 + 1) / 2 % 2 * (W * H)) (W * H)) j) ∧ ∏ i ∈ range (W * H), cnt (E d 3 (i + 1 + W)) = pw (fin (code d ((2 + 1) / 2 % 2 * (W * H)) (W * H))) (W * H) (code d ((3 + 1) / 2 % 2 * (W * H)) (W * H))
  simp only [Nat.reduceAdd, Nat.reduceDiv, Nat.reduceMod, zero_mul, one_mul] at e0 e1 e2 e3
  --> e0 : (∀ (j : ℕ), E d 0 (W * H + W - j) = sim 0 (W * H) (code d 0 (W * H)) j) ∧ … = pw 0 (W * H) (code d 0 (W * H))
  --> e1 : (∀ (j : ℕ), E d 1 (W * H + W - j) = sim (fin (code d 0 (W * H))) (W * H) (code d (W * H) (W * H)) j) ∧ … = pw (fin (code d 0 (W * H))) (W * H) (code d (W * H) (W * H))
  --> e2 : (∀ (j : ℕ), E d 2 (W * H + W - j) = sim 0 (W * H) (code d (W * H) (W * H)) j) ∧ … = pw 0 (W * H) (code d (W * H) (W * H))
  --> e3 : (∀ (j : ℕ), E d 3 (W * H + W - j) = sim (fin (code d (W * H) (W * H))) (W * H) (code d 0 (W * H)) j) ∧ … = pw (fin (code d (W * H) (W * H))) (W * H) (code d 0 (W * H))
  have p := p.1
  --> p : 1.74759465 ≤ (trial d - Real.log 1000000000) / ↑(W * H)
  have n0 := mul_pos W0 H0
  --> n0 : 0 < W * H
  have r0 := R0
  --> r0 : 0 < R
  simp only [trial, ← Nat.cast_prod, e0, e1, e2, e3, show (1048576 : ℝ) = R by simp [R_def]] at p
  rw [le_div_iff₀ (by positivity), le_sub_iff_add_le] at p
  split_ifs at p with c
  swap; /-> c : ¬((∀ k < 4, ∀ n < W * H, cnt (E d k (n + 1 + W)) ≠ 0) ∧ ∀ j < W + 1, sim (fin (code d 0 (W * H))) (W * H) (code d (W * H) (W * H)) j = sim 0 (W * H) (code d (W * H) (W * H)) j ∧ sim (fin (code d (W * H) (W * H))) (W * H) (code d 0 (W * H)) j = sim 0 (W * H) (code d 0 (W * H)) j);  p : 1.74759465 * ↑(W * H) + Real.log 1000000000 ≤ 0 -/ exact (p.not_gt (by positivity)).elim
  --> c : (∀ k < 4, ∀ n < W * H, cnt (E d k (n + 1 + W)) ≠ 0) ∧ ∀ j < W + 1, sim (fin (code d 0 (W * H))) (W * H) (code d (W * H) (W * H)) j = sim 0 (W * H) (code d (W * H) (W * H)) j ∧ sim (fin (code d (W * H) (W * H))) (W * H) (code d 0 (W * H)) j = sim 0 (W * H) (code d 0 (W * H)) j
  --> p : 1.74759465 * ↑(W * H) + Real.log 1000000000 ≤ ↑(W * H) * Real.log ↑R - Real.log (↑(pw (fin (code d 0 (W * H))) (W * H) (code d (W * H) (W * H))) * ↑(pw (fin (code d (W * H) (W * H))) (W * H) (code d 0 (W * H)))) / 2
  have z (k h) := prod_ne_zero_iff.2 fun i x => c.1 k h i (mem_range.1 x)
  --> z : ∀ k < 4, ∏ x ∈ range (W * H), cnt (E d k (x + 1 + W)) ≠ 0
  simp only [Nat.forall_lt_succ_right, e0, e1, e2, e3] at z
  --> z : ((((∀ m < 0, ∏ x ∈ range (W * H), cnt (E d m (x + 1 + W)) ≠ 0) ∧ pw 0 (W * H) (code d 0 (W * H)) ≠ 0) ∧ pw (fin (code d 0 (W * H))) (W * H) (code d (W * H) (W * H)) ≠ 0) ∧ pw 0 (W * H) (code d (W * H) (W * H)) ≠ 0) ∧ pw (fin (code d (W * H) (W * H))) (W * H) (code d 0 (W * H)) ≠ 0
  obtain ⟨⟨⟨⟨-, z0⟩, z1⟩, z2⟩, z3⟩ := z
  --> z3 : pw (fin (code d (W * H) (W * H))) (W * H) (code d 0 (W * H)) ≠ 0
  --> z2 : pw 0 (W * H) (code d (W * H) (W * H)) ≠ 0
  --> z1 : pw (fin (code d 0 (W * H))) (W * H) (code d (W * H) (W * H)) ≠ 0
  --> z0 : pw 0 (W * H) (code d 0 (W * H)) ≠ 0
  refine ⟨⟨z0, List.map_congr_left fun j h => congrArg lt (c.2 j (by simp at h; omega)).1⟩,
    ⟨z2, List.map_congr_left fun j h => congrArg lt (c.2 j (by simp at h; omega)).2⟩, ?_⟩
  --> ⊢ (1000000000 * Real.exp (1.74759465 * ↑(W * H)) / ↑R ^ (W * H)) ^ 2 ≤ ker (code d 0 (W * H)) (code d (W * H) (W * H)) * ker (code d (W * H) (W * H)) (code d 0 (W * H))
  rw [ker, ker, ← mul_inv, ← Real.log_le_log_iff (by positivity) (by positivity), Real.log_inv, Real.log_pow,
    Real.log_div (by positivity) (by positivity), Real.log_mul (by positivity) (by positivity), Real.log_exp, Real.log_pow, Nat.cast_two]
  --> ⊢ 2 * (Real.log 1000000000 + 1.74759465 * ↑(W * H) - ↑(W * H) * Real.log ↑R) ≤ -Real.log (↑(pw (fin (code d 0 (W * H))) (W * H) (code d (W * H) (W * H))) * ↑(pw (fin (code d (W * H) (W * H))) (W * H) (code d 0 (W * H))))
  linarith

theorem law_le (S : ℕ → ℕ → Prop) [DecidableRel S] (N : ℕ) :
    law.real {d | S (code d 0 N) (code d N N)} ≤ ∑ x ∈ range (R ^ N), ∑ y ∈ range (R ^ N) with S x y, (1 / R ^ (N + N) : ℝ) := by
  refine le_trans (measureReal_mono ?_ (measure_ne_top _ _)) ((measureReal_biUnion_finset_le _ _).trans (sum_le_sum fun x _ =>
    (measureReal_biUnion_finset_le _ fun y => {d | code d 0 N = x ∧ code d N N = y}).trans (sum_le_sum fun y _ => ?_)))
  --> ⊢ {d | S (code d 0 N) (code d N N)} ⊆ ⋃ b ∈ range (R ^ N), ⋃ b_1 ∈ {y ∈ range (R ^ N) | S b y}, {d | code d 0 N = b ∧ code d N N = b_1}
  · exact fun d h => Set.mem_biUnion (mem_range.2 (code_lt d 0 N)) (Set.mem_biUnion (mem_filter.2 ⟨mem_range.2 (code_lt d N N), h⟩) ⟨rfl, rfl⟩)
  --> x : ℕ;  x✝¹ : x ∈ range (R ^ N);  y : ℕ;  x✝ : y ∈ {y ∈ range (R ^ N) | S x y}
  --> ⊢ law.real {d | code d 0 N = x ∧ code d N N = y} ≤ 1 / ↑R ^ (N + N)
  obtain z | ⟨d, rfl, rfl⟩ := Set.eq_empty_or_nonempty {d | code d 0 N = x ∧ code d N N = y}
  --> z : {d | code d 0 N = x ∧ code d N N = y} = ∅
  · simp [z]
  --> d : Draw;  x✝¹ : code d 0 N ∈ range (R ^ N);  x✝ : code d N N ∈ {y ∈ range (R ^ N) | S (code d 0 N) y}
  --> ⊢ law.real {d_1 | code d_1 0 N = code d 0 N ∧ code d_1 N N = code d N N} ≤ 1 / ↑R ^ (N + N)
  refine (measureReal_mono fun e h i k => ?_).trans (law_agree R0 _ d).le
  --> e : Draw;  h : e ∈ {d_1 | code d_1 0 N = code d 0 N ∧ code d_1 N N = code d N N};  i : ℕ
  --> k : i < N + N  ⊢ randint e i R = randint d i R
  obtain c | c := lt_or_ge i N
  --> c : i < N
  · simpa using code_inj h.1 i c
  --> c : N ≤ i
  · simpa [c] using code_inj h.2 (i - N) (by omega)

theorem lower (F : Facts) : 1.74759465 ≤ value := by
  classical
  have p := F.2.2.1.trans_le ((measureReal_mono fun _ => passes).trans (law_le (Good _) _))
  --> p : 1 / 10 ^ 9 < ∑ x ∈ range (R ^ (W * H)), ∑ y ∈ range (R ^ (W * H)) with Good (Real.exp (1.74759465 * ↑(W * H))) x y, 1 / ↑R ^ (W * H + W * H)
  have b0 : (0 : ℝ) < 1.74759465 := by norm_num
  generalize (1.74759465 : ℝ) = b at *
  --> b : ℝ
  --> p : 1 / 10 ^ 9 < ∑ x ∈ range (R ^ (W * H)), ∑ y ∈ range (R ^ (W * H)) with Good (Real.exp (b * ↑(W * H))) x y, 1 / ↑R ^ (W * H + W * H)
  --> b0 : 0 < b  ⊢ b ≤ value
  by_contra! c
  --> c : value < b  ⊢ False
  obtain ⟨v, v1, v2⟩ := exists_between (max_lt b0 c)
  --> v : ℝ;  v1 : max 0 value < v;  v2 : v < b
  rw [max_lt_iff] at v1
  --> v1 : 0 < v ∧ value < v
  have := R0; have := W0; have := H0
  --> this✝¹ : 0 < R;  this✝ : 0 < W;  this : 0 < H
  have L1 : Real.exp (v * (W * H : ℕ)) < Real.exp (b * (W * H : ℕ)) := by gcongr
  generalize Real.exp (b * _) = L at *
  --> L : ℝ
  --> p : 1 / 10 ^ 9 < ∑ x ∈ range (R ^ (W * H)), ∑ y ∈ range (R ^ (W * H)) with Good L x y, 1 / ↑R ^ (W * H + W * H)
  --> L1 : Real.exp (v * ↑(W * H)) < L
  have L0 := (Real.exp_pos _).trans L1
  --> L0 : 0 < L
  have sa (σ j) : ∑ X ∈ range (R ^ (W * H)), (Z (triv 1) (j * H) (wd (sim σ (W * H) X) 0 W) : ℝ) / pw σ (W * H) X ≤
      Z (triv 1) ((j + 1) * H) (wd σ 0 W) := by
    simpa [Rem, rem, W0, add_mul] using sample σ ((j + 1) * H) (W * H) (by simp [add_mul, mul_add])
  have := spectral (range (R ^ (W * H))) (Good L) (fun j x => Z (triv 1) (j * H) (wd (fin x) 0 W) / L ^ j) ker L0 (by intros; /-> j✝ x✝ : ℕ  ⊢ 0 ≤ ↑(Z (triv 1) (j✝ * H) (wd (fin x✝) 0 W)) / L ^ j✝ -/ positivity)
    (by simp [Z, triv]) (by simp [ker]) (fun j x => ?_) (fun x y h => ⟨⟨h.2.1, h.1, h.2.2.trans_eq (mul_comm ..)⟩, h.2.2⟩) fun x i y h => ?_
  --> this : ∑ x ∈ range (R ^ (W * H)), ∑ y ∈ range (R ^ (W * H)) with Good L x y, 1000000000 * L / ↑R ^ (W * H) ≤ ↑(#(range (R ^ (W * H)))) * L
  · simp only [sum_const, nsmul_eq_mul, ← sum_mul, card_range, pow_add, Nat.cast_pow] at this p
    --> this : (∑ i ∈ range (R ^ (W * H)), ↑(#({y ∈ range (R ^ (W * H)) | Good L i y}))) * (1000000000 * L / ↑R ^ (W * H)) ≤ ↑R ^ (W * H) * L
    --> p : 1 / 10 ^ 9 < (∑ i ∈ range (R ^ (W * H)), ↑(#({y ∈ range (R ^ (W * H)) | Good L i y}))) * (1 / (↑R ^ (W * H) * ↑R ^ (W * H)))
    field_simp at this p
    --> this : (∑ i ∈ range (R ^ (W * H)), ↑(#({y ∈ range (R ^ (W * H)) | Good L i y}))) * 1000000000 ≤ (↑R ^ (W * H)) ^ 2
    --> p : (↑R ^ (W * H)) ^ 2 < (∑ i ∈ range (R ^ (W * H)), ↑(#({y ∈ range (R ^ (W * H)) | Good L i y}))) * 10 ^ 9
    linarith
  --> j x : ℕ
  --> ⊢ ∑ y ∈ range (R ^ (W * H)) with Good L x y, ker x y * (↑(Z (triv 1) (j * H) (wd (fin y) 0 W)) / L ^ j) ≤ L * (↑(Z (triv 1) ((j + 1) * H) (wd (fin x) 0 W)) / L ^ (j + 1))
  · grw [← sa, ← sum_le_sum_of_subset_of_nonneg (filter_subset (Good L x) (range _)) (by intros; positivity), sum_div, mul_sum]
    --> ⊢ … ≤ ∑ i ∈ range (R ^ (W * H)) with (Good L x) i, L * (↑(Z (triv 1) (j * H) (wd (sim (fin x) (W * H) i) 0 W)) / ↑(pw (fin x) (W * H) i) / L ^ (j + 1))
    refine (sum_congr rfl fun y h => ?_).le
    --> y : ℕ;  h : y ∈ {y ∈ range (R ^ (W * H)) | Good L x y}
    --> ⊢ … = L * (↑(Z (triv 1) (j * H) (wd (sim (fin x) (W * H) y) 0 W)) / ↑(pw (fin x) (W * H) y) / L ^ (j + 1))
    rw [(mem_filter.1 h).2.1.2, ker]; field_simp; /-> ⊢ … * L ^ (j + 1) / ↑(pw (fin x) (W * H) y) = ↑(Z (triv 1) (j * H) (wd (fin y) 0 W)) * L ^ j * L / ↑(pw (fin x) (W * H) y) -/ ring
  --> x : ℕ;  i : x ∈ range (R ^ (W * H));  y : ℕ;  h : Good L x y
  --> ⊢ Summable fun x_1 => ↑(Z (triv 1) (x_1 * H) (wd (fin x) 0 W)) / L ^ x_1
  · have := h.1.1
    --> this : pw 0 (W * H) x ≠ 0
    refine (((summable_nat_add_iff 1).2 (summable_geometric_of_lt_one (by positivity) ((div_lt_one L0).2 L1))).mul_right
      (pw 0 (W * H) x * L)).of_norm_bounded_eventually_nat ?_
    --> ⊢ ∀ᶠ (i : ℕ) in Filter.atTop, ‖↑(Z (triv 1) (i * H) (wd (fin x) 0 W)) / L ^ i‖ ≤ (Real.exp (v * ↑(W * H)) / L) ^ (i + 1) * (↑(pw 0 (W * H) x) * L)
    filter_upwards [(Filter.tendsto_atTop_mono (g := fun j => (j + 1) * H) (fun _ => by rw [id]; nlinarith) Filter.tendsto_id).eventually
      (growth F W0 v1.1.le v1.2)] with j g
    --> j : ℕ;  g : ↑(Z (triv 1) ((j + 1) * H) (List.replicate W 0)) ≤ Real.exp (v * ↑W * ↑((j + 1) * H))
    --> ⊢ ‖↑(Z (triv 1) (j * H) (wd (fin x) 0 W)) / L ^ j‖ ≤ (Real.exp (v * ↑(W * H)) / L) ^ (j + 1) * (↑(pw 0 (W * H) x) * L)
    have s := (single_le_sum (by intros; positivity) i).trans (sa 0 j)
    --> s : ↑(Z (triv 1) (j * H) (wd (sim 0 (W * H) x) 0 W)) / ↑(pw 0 (W * H) x) ≤ ↑(Z (triv 1) ((j + 1) * H) (wd 0 0 W))
    grw [show wd 0 0 W = .replicate W 0 by simp [wd, lt], g, div_le_iff₀ (by positivity)] at s
    --> s : ↑(Z (triv 1) (j * H) (wd (sim 0 (W * H) x) 0 W)) ≤ Real.exp (v * ↑W * ↑((j + 1) * H)) * ↑(pw 0 (W * H) x)
    grw [Real.norm_of_nonneg (by positivity), fin, s, div_pow, ← Real.exp_nat_mul]
    --> ⊢ Real.exp (v * ↑W * ↑((j + 1) * H)) * ↑(pw 0 (W * H) x) / L ^ j ≤ Real.exp (↑(j + 1) * (v * ↑(W * H))) / L ^ (j + 1) * (↑(pw 0 (W * H) x) * L)
    apply le_of_eq; push_cast; field_simp; /-> ⊢ L ^ (j + 1) = L ^ j * L -/ ring

end
end AO

theorem main : Facts → Lower (1.74759465) :=
  AO.lower

end
```

## Numerical facts for the upper bound

The proof assumes some finite numerical facts, as the proposition `Facts`, with their definitions in the namespace `Numerics`. They were checked in ball arithmetic by a generated program, which isn't shown.

## Proof for the upper bound

What is the same as in the lower bound's proof, or nearly so, is left out.

```lean
-- Left out here: 48 repetitive declarations (V, Arr, hyp, …, count_le).
section
namespace AO
open Problem Filter Topology

theorem star_le {K : Submodule ℝ V} {G : Set V} (h : Arr K G) (a x : Site) (l : List Site) :
    NC (star G a (x :: l)) ≤ NC (star G a l) + NC (star (G ∩ hyp a x) a l) := by
  rw [star_cons, ← star_inter]; /-> ⊢ NC (star G a l ∩ {v | v a ≠ v x}) ≤ NC (star G a l) + NC (star G a l ∩ ↑(hyp a x)) -/ exact (h.star a l).dc_le _ _

theorem step_le {K : Submodule ℝ V} {G : Set V} (h : Arr K G) (a e b d c : Site) (T : Prop) [Decidable T]
    (hG : ∀ v ∈ G, v e ≠ v b ∧ v b ≠ v d ∧ v b ≠ v c ∧ v d ≠ v c ∧ (T → v e = v c)) :
    NC (star G a [e, b, d, c]) ≤ ∑ o ∈ Finset.range 7, if 4 ≤ o ∧ T then 0 else NC (G ∩ optS o a e b d c) := by
  rw [sum_opt a e b d c fun o G => if 4 ≤ o ∧ T then 0 else NC G]
  --> ⊢ NC (star G a [e, b, d, c]) ≤ ((((((if 4 ≤ 0 ∧ T then 0 else NC G) + if 4 ≤ 1 ∧ T then 0 else NC (G ∩ ↑(hyp a b))) + if 4 ≤ 2 ∧ T then 0 else NC (G ∩ ↑(hyp a d))) + if 4 ≤ 3 ∧ T then 0 else NC (G ∩ ↑(hyp a c))) + if 4 ≤ 4 ∧ T then 0 else NC (G ∩ ↑(hyp a e))) + if 4 ≤ 5 ∧ T then 0 else NC (G ∩ ↑(hyp a e) ∩ ↑(hyp a d))) + if 4 ≤ 6 ∧ T then 0 else NC (G ∩ ↑(hyp a e) ∩ ↑(hyp a c))
  have three {K G'} (h : Arr K G') (s : G' ⊆ G) :
      NC (star G' a [b, d, c]) ≤ NC G' + NC (G' ∩ hyp a b) + NC (G' ∩ hyp a d) + NC (G' ∩ hyp a c) := by
    grw [star_le h, star_le h, star_le h, star_le (h.res _), star_le (h.res _), star_le (h.res _), star_le ((h.res _).res _)]
    --> ⊢ NC (star G' a []) + NC (star (G' ∩ ↑(hyp a c)) a []) + (NC (star (G' ∩ ↑(hyp a d)) a []) + NC (star (G' ∩ ↑(hyp a d) ∩ ↑(hyp a c)) a [])) + (NC (star (G' ∩ ↑(hyp a b)) a []) + NC (star (G' ∩ ↑(hyp a b) ∩ ↑(hyp a c)) a []) + (NC (star (G' ∩ ↑(hyp a b) ∩ ↑(hyp a d)) a []) + NC (star (G' ∩ ↑(hyp a b) ∩ ↑(hyp a d) ∩ ↑(hyp a c)) a []))) ≤ …
    simp only [star_nil]
    --> ⊢ NC G' + NC (G' ∩ ↑(hyp a c)) + (NC (G' ∩ ↑(hyp a d)) + NC (G' ∩ ↑(hyp a d) ∩ ↑(hyp a c))) + (NC (G' ∩ ↑(hyp a b)) + NC (G' ∩ ↑(hyp a b) ∩ ↑(hyp a c)) + (NC (G' ∩ ↑(hyp a b) ∩ ↑(hyp a d)) + NC …)) ≤ …
    rw [@NC_zero (_ ∩ _ ∩ _), @NC_zero (_ ∩ _ ∩ _), @NC_zero (_ ∩ _ ∩ _), @NC_zero (_ ∩ _ ∩ _)]
    --> ⊢ NC G' + NC (G' ∩ ↑(hyp a c)) + (NC (G' ∩ ↑(hyp a d)) + 0) + (NC (G' ∩ ↑(hyp a b)) + 0 + (0 + 0)) ≤ …
    · omega
    --> ⊢ ∀ (v : V), v ∉ G' ∩ ↑(hyp a b) ∩ ↑(hyp a d) ∩ ↑(hyp a c)
    all_goals (intro v hv; simp at hv; have := hG v (s (by tauto)); grind)
  grw [star_le h, three h le_rfl]
  --> ⊢ NC G + NC (G ∩ ↑(hyp a b)) + NC (G ∩ ↑(hyp a d)) + NC (G ∩ ↑(hyp a c)) + NC (star (G ∩ ↑(hyp a e)) a [b, d, c]) ≤ …
  by_cases t : T
  --> t : T
  · rw [@NC_zero (star _ _ _)]
    · simp [t]
    --> ⊢ ∀ (v : V), v ∉ star (G ∩ ↑(hyp a e)) a [b, d, c]
    · intro v hv; simp [star] at hv; /-> v : V;  hv : (v ∈ G ∧ v a = v e) ∧ ¬v a = v b ∧ ¬v a = v d ∧ ¬v a = v c  ⊢ False -/ grind
  --> t : ¬T
  · grw [three (h.res _) Set.inter_subset_left, @NC_zero (_ ∩ _ ∩ _)]
    --> ⊢ … + (NC (G ∩ ↑(hyp a e)) + 0 + NC (G ∩ ↑(hyp a e) ∩ ↑(hyp a d)) + NC (G ∩ ↑(hyp a e) ∩ ↑(hyp a c))) ≤ …
    · simp [t]; /-> ⊢ … + (NC (G ∩ ↑(hyp a e)) + NC (G ∩ ↑(hyp a e) ∩ ↑(hyp a d)) + NC (G ∩ ↑(hyp a e) ∩ ↑(hyp a c))) ≤ NC G + NC (G ∩ ↑(hyp a b)) + NC (G ∩ ↑(hyp a d)) + NC (G ∩ ↑(hyp a c)) + NC (G ∩ ↑(hyp a e)) + NC (G ∩ ↑(hyp a e) ∩ ↑(hyp a d)) + NC (G ∩ ↑(hyp a e) ∩ ↑(hyp a c)) -/ omega
    --> ⊢ ∀ (v : V), v ∉ G ∩ ↑(hyp a e) ∩ ↑(hyp a b)
    · intro v hv; simp at hv; /-> v : V;  hv : (v ∈ G ∧ v a = v e) ∧ v a = v b  ⊢ False -/ grind

def UB (S : Set Site) (P : V → Prop) (c : ℝ) : Prop := 0 ≤ c ∧
  ∀ (φ : Site → Site) (K : Submodule ℝ V), (∀ v ∈ K, P (v ∘ φ)) → NC (K ∩ {v | Proper S (v ∘ φ)}) ≤ c

variable {S S' : Set Site} {P P' : V → Prop} {c c' : ℝ}

theorem UB.mono (h : UB S P c) (a : ∀ v, P' v → P v) (b : c ≤ c') : UB S P' c' :=
  ⟨h.1.trans b, fun φ K k => (h.2 φ K fun v hv => a _ (k v hv)).trans b⟩

theorem UB.dead (h : ∀ v, P v → ¬Proper S v) (b : 0 ≤ c) : UB S P c :=
  ⟨b, fun φ K k => by rwa [NC_zero fun v hv => h _ (k v hv.1) hv.2, Nat.cast_zero]⟩

theorem UB.move (h : UB S P c) (σ : Site → Site) (a : σ.Surjective) (b : ∀ p q, Adj (σ p) (σ q) ↔ Adj p q)
    (e : ∀ p, σ p ∈ S' ↔ p ∈ S) : UB S' (fun v => P (v ∘ σ)) c := by
  refine ⟨h.1, fun φ K k => ?_⟩
  --> φ : Site → Site;  K : Submodule ℝ V;  k : ∀ v ∈ K, (fun v => P (v ∘ σ)) (v ∘ φ)
  --> ⊢ ↑(NC (↑K ∩ {v | Proper S' (v ∘ φ)})) ≤ c
  convert h.2 (φ ∘ σ) K k using 5
  --> ⊢ (fun v => Proper S' (v ∘ φ)) = fun v => Proper S (v ∘ φ ∘ σ)
  refine funext fun v => propext ?_
  --> v : V  ⊢ Proper S' (v ∘ φ) ↔ Proper S (v ∘ φ ∘ σ)
  simp only [Proper]
  --> ⊢ (∀ p ∈ S', ∀ q ∈ S', Adj p q → (v ∘ φ) p ≠ (v ∘ φ) q) ↔ ∀ p ∈ S, ∀ q ∈ S, Adj p q → (v ∘ φ ∘ σ) p ≠ (v ∘ φ ∘ σ) q
  rw [a.forall]
  --> ⊢ (∀ (x : Site), σ x ∈ S' → ∀ q ∈ S', Adj (σ x) q → (v ∘ φ) (σ x) ≠ (v ∘ φ) q) ↔ …
  refine forall_congr' fun p => ?_
  --> p : Site  ⊢ (σ p ∈ S' → ∀ q ∈ S', Adj (σ p) q → (v ∘ φ) (σ p) ≠ (v ∘ φ) q) ↔ p ∈ S → …
  rw [a.forall]
  --> ⊢ (σ p ∈ S' → ∀ (x : Site), σ x ∈ S' → Adj (σ p) (σ x) → (v ∘ φ) (σ p) ≠ (v ∘ φ) (σ x)) ↔ …
  simp only [b, e, Function.comp]

theorem UB.crude (h : UB S P c) (f : S'.Finite) (F : Finset Site) (n : F.card ≤ 2) (a : S ⊆ S') (b : ∀ p ∈ S', p ∈ S ∨ p ∈ F) :
    UB S' P (2 ^ 18 * c) := by
  classical
  have c0 := h.1
  --> c0 : 0 ≤ c
  refine ⟨by positivity, fun φ K k => ?_⟩
  --> φ : Site → Site;  K : Submodule ℝ V;  k : ∀ v ∈ K, P (v ∘ φ)
  --> ⊢ ↑(NC (↑K ∩ {v | Proper S' (v ∘ φ)})) ≤ 2 ^ 18 * c
  let E := (F ×ˢ f.toFinset).filter fun e => e.1 ∈ S' ∧ Adj e.1 e.2
  have h1 : E.card ≤ 18 := by
    refine le_trans (Finset.card_le_card_of_injOn (t := F ×ˢ square 3) (fun e => (e.1, e.2 - e.1 + 1)) (fun e => ?_) fun e _ f _ => ?_) ?_
    --> e : Site × Site  ⊢ e ∈ ↑E → (fun e => (e.1, e.2 - e.1 + 1)) e ∈ ↑(F ×ˢ square 3)
    · simp only [E, Finset.mem_coe, Finset.mem_filter]; simp +contextual [square, Adj]; /-> ⊢ e.1 ∈ F → e.2 ∈ S' → e.1 ∈ S' → ¬e.1.1 = e.2.1 ∨ ¬e.1.2 = e.2.2 → e.1.1 ≤ e.2.1 + 1 → e.2.1 ≤ e.1.1 + 1 → e.1.2 ≤ e.2.2 + 1 → e.2.2 ≤ e.1.2 + 1 → (0 ≤ e.2.1 - e.1.1 + 1 ∧ e.2.1 - e.1.1 + 1 < 3) ∧ 0 ≤ e.2.2 - e.1.2 + 1 ∧ e.2.2 - e.1.2 + 1 < 3 -/ omega
    --> e : Site × Site;  x✝¹ : e ∈ ↑E;  f : Site × Site;  x✝ : f ∈ ↑E
    --> ⊢ (fun e => (e.1, e.2 - e.1 + 1)) e = (fun e => (e.1, e.2 - e.1 + 1)) f → e = f
    · simp [Prod.ext_iff]; omega
    --> ⊢ (F ×ˢ square 3).card ≤ 18
    · simp [square]; /-> ⊢ F.card * 9 ≤ 18 -/ omega
  have := (arr_proper K (f.subset a) φ).crude (E.image (Prod.map φ φ)) (c := c) fun H => by
    --> H : Submodule ℝ V  ⊢ ↑(NC (↑K ∩ {v | Proper S (v ∘ φ)} ∩ ↑H)) ≤ c
    rw [Set.inter_right_comm]; /-> ⊢ ↑(NC (↑K ∩ ↑H ∩ {v | Proper S (v ∘ φ)})) ≤ c -/ exact h.2 φ (K ⊓ H) fun v hv => k v hv.1
  --> this : ↑(NC (↑K ∩ {v | Proper S (v ∘ φ)} ∩ off (Finset.image (Prod.map φ φ) E))) ≤ 2 ^ (Finset.image (Prod.map φ φ) E).card * c
  refine le_trans (le_of_eq ?_) (this.trans (by gcongr; /-> ⊢ 1 ≤ 2 -/ exacts [one_le_two, Finset.card_image_le.trans h1]))
  --> ⊢ … = ↑(NC (↑K ∩ {v | Proper S (v ∘ φ)} ∩ off (Finset.image (Prod.map φ φ) E)))
  rw [Set.inter_assoc]
  --> ⊢ … = ↑(NC (↑K ∩ ({v | Proper S (v ∘ φ)} ∩ off (Finset.image (Prod.map φ φ) E))))
  congr 3; ext v
  --> v : V
  --> ⊢ v ∈ {v | Proper S' (v ∘ φ)} ↔ v ∈ {v | Proper S (v ∘ φ)} ∩ off (Finset.image (Prod.map φ φ) E)
  simp only [off, Finset.forall_mem_image, E, Finset.mem_filter, Finset.mem_product, f.mem_toFinset]
  --> ⊢ v ∈ {v | Proper S' (v ∘ φ)} ↔ v ∈ {v | Proper S (v ∘ φ)} ∩ {v | ∀ ⦃x : Site × Site⦄, (x.1 ∈ F ∧ x.2 ∈ S') ∧ x.1 ∈ S' ∧ Adj x.1 x.2 → v (Prod.map φ φ x).1 ≠ v (Prod.map φ φ x).2}
  refine ⟨fun s => ⟨fun p x q y => s p (a x) q (a y), fun e x => s _ x.2.1 _ x.1.2 x.2.2⟩, fun ⟨s, t⟩ p x q y e => ?_⟩
  --> x✝ : v ∈ {v | Proper S (v ∘ φ)} ∩ {v | ∀ ⦃x : Site × Site⦄, (x.1 ∈ F ∧ x.2 ∈ S') ∧ x.1 ∈ S' ∧ Adj x.1 x.2 → v (Prod.map φ φ x).1 ≠ v (Prod.map φ φ x).2}
  --> p : Site;  x : p ∈ S';  q : Site;  y : q ∈ S';  e : Adj p q;  s : v ∈ {v | Proper S (v ∘ φ)}
  --> t : v ∈ {v | ∀ ⦃x : Site × Site⦄, (x.1 ∈ F ∧ x.2 ∈ S') ∧ x.1 ∈ S' ∧ Adj x.1 x.2 → v (Prod.map φ φ x).1 ≠ v (Prod.map φ φ x).2}
  --> ⊢ (v ∘ φ) p ≠ (v ∘ φ) q
  rcases b p x with x' | x'
  --> x' : p ∈ S
  · rcases b q y with y' | y'
    --> y' : q ∈ S
    exacts [s p x' q y' e, (@t (q, p) ⟨⟨y', x⟩, y, by simp only [Adj] at *; omega⟩).symm]
  --> x' : p ∈ F
  · exact @t (p, q) ⟨⟨x', y⟩, x, e⟩

def Reg (i n y : ℕ) : Set Site := {p | p.1 < n + 2 ∧ (p.2 = 0 ∧ 0 ≤ p.1 ∨ 1 ≤ p.2 ∧ p.2 ≤ y + 1 ∧ -i - 2 ≤ p.1)}
def Box (n y : ℕ) : Set Site := {p | -2 ≤ p.1 ∧ p.1 < n + 2 ∧ 0 ≤ p.2 ∧ p.2 ≤ y}

theorem reg_finite (i n y : ℕ) : (Reg i n y).Finite :=
  (Set.finite_Icc ((-i - 2, 0) : Site) (n + 2, y + 1)).subset fun p => by simp [Reg, Prod.le_def]; /-> ⊢ p.1 < ↑n + 2 → p.2 = 0 ∧ 0 ≤ p.1 ∨ 1 ≤ p.2 ∧ p.2 ≤ ↑y + 1 ∧ -↑i ≤ p.1 + 2 → (-↑i ≤ p.1 + 2 ∧ 0 ≤ p.2) ∧ p.1 ≤ ↑n + 2 ∧ p.2 ≤ ↑y + 1 -/ omega
theorem box_finite (n y : ℕ) : (Box n y).Finite :=
  (Set.finite_Icc ((-2, 0) : Site) (n + 2, y + 1)).subset fun p => by simp [Box, Prod.le_def]; /-> ⊢ -2 ≤ p.1 → p.1 < ↑n + 2 → 0 ≤ p.2 → p.2 ≤ ↑y → (-2 ≤ p.1 ∧ 0 ≤ p.2) ∧ p.1 ≤ ↑n + 2 ∧ p.2 ≤ ↑y + 1 -/ omega

theorem UB.base (n : ℕ) : UB (Box n 0) P (2 ^ (n + 3)) := by
  refine ⟨by positivity, fun φ K k => ?_⟩
  --> φ : Site → Site;  K : Submodule ℝ V;  k : ∀ v ∈ K, P (v ∘ φ)
  --> ⊢ ↑(NC (↑K ∩ {v | Proper (Box n 0) (v ∘ φ)})) ≤ 2 ^ (n + 3)
  have := (Arr.base (K := K)).crude ((Finset.Ico (-2 : ℤ) (n + 1)).image fun i => (φ (i, 0), φ (i + 1, 0))) (c := 1)
    fun H => by exact_mod_cast (NC_base (K ⊓ H)).le
  --> this : ↑(NC (↑K ∩ off (Finset.image (fun i => (φ (i, 0), φ (i + 1, 0))) (Finset.Ico (-2) (↑n + 1))))) ≤ 2 ^ (Finset.image (fun i => (φ (i, 0), φ (i + 1, 0))) (Finset.Ico (-2) (↑n + 1))).card * 1
  refine le_trans (le_of_eq ?_) (this.trans ?_)
  --> ⊢ … = ↑(NC (↑K ∩ off (Finset.image (fun i => (φ (i, 0), φ (i + 1, 0))) (Finset.Ico (-2) (↑n + 1)))))
  · congr 3; ext v
    --> v : V  ⊢ v ∈ {v | Proper (Box n 0) (v ∘ φ)} ↔ v ∈ …
    simp only [off, Finset.forall_mem_image, Finset.mem_Ico]
    --> ⊢ v ∈ {v | Proper (Box n 0) (v ∘ φ)} ↔ v ∈ {v | ∀ ⦃x : ℤ⦄, -2 ≤ x ∧ x < ↑n + 1 → v (φ (x, 0)) ≠ v (φ (x + 1, 0))}
    refine ⟨fun s i h => s _ ?_ _ ?_ ?_, fun s ⟨a, b⟩ x ⟨c, d⟩ y e => ?_⟩
    --> s : v ∈ {v | Proper (Box n 0) (v ∘ φ)};  i : ℤ;  h : -2 ≤ i ∧ i < ↑n + 1  ⊢ (i, 0) ∈ Box n 0
    any_goals (simp [Box, Adj] <;> omega)
    --> s : v ∈ {v | ∀ ⦃x : ℤ⦄, -2 ≤ x ∧ x < ↑n + 1 → v (φ (x, 0)) ≠ v (φ (x + 1, 0))};  x✝¹ x✝ : Site
    --> a b : ℤ;  x : (a, b) ∈ Box n 0;  c d : ℤ;  y : (c, d) ∈ Box n 0;  e : Adj (a, b) (c, d)
    --> ⊢ (v ∘ φ) (a, b) ≠ (v ∘ φ) (c, d)
    simp [Box, Adj] at x y e
    --> e : (¬a = c ∨ ¬b = d) ∧ a ≤ c + 1 ∧ c ≤ a + 1 ∧ b ≤ d + 1 ∧ d ≤ b + 1
    --> x : -2 ≤ a ∧ a < ↑n + 2 ∧ 0 ≤ b ∧ b ≤ 0;  y : -2 ≤ c ∧ c < ↑n + 2 ∧ 0 ≤ d ∧ d ≤ 0
    obtain ⟨rfl, rfl, rfl | rfl⟩ : b = 0 ∧ d = 0 ∧ (c = a + 1 ∨ a = c + 1) := by omega
    --> ⊢ (v ∘ φ) (a, 0) ≠ (v ∘ φ) (a + 1, 0)
    exacts [s (by omega), (s (by omega)).symm]
  --> ⊢ 2 ^ (Finset.image (fun i => (φ (i, 0), φ (i + 1, 0))) (Finset.Ico (-2) (↑n + 1))).card * 1 ≤ 2 ^ (n + 3)
  · rw [mul_one]; gcongr; exacts [one_le_two, Finset.card_image_le.trans (by simp; /-> ⊢ ↑n + 1 + 2 ≤ ↑n + 3 -/ omega)]

def shf (q : ℕ) (p : Site) : Site := (p.1 + q, p.2)

theorem UB.step {i n y : ℕ} (c : ℕ → ℝ) (c0 : ∀ o, 0 ≤ c o) (Q : ℕ → V → Prop)
    (a : ∀ o h, P h → Opt o (h (0, 0)) (h (-1, 1)) (h (0, 1)) (h (1, 1)) (h (1, 0)) → Q o (h ∘ shf 1))
    (b : ∀ o < 7, UB (Reg (i + 1) n y) (Q o) (c o) ∨ (∀ h, P h → h (0, 0) = h (1, 0)) ∨ 4 ≤ o ∧ ∀ h, P h → h (-1, 1) = h (1, 0)) :
    UB (Reg i (n + 1) y) P (∑ o ∈ Finset.range 7, c o) := by
  classical
  have s0 := Finset.sum_nonneg' (s := Finset.range 7) c0
  --> s0 : 0 ≤ ∑ i ∈ Finset.range 7, c i
  by_cases d : ∀ h, P h → h (0, 0) = h (1, 0)
  --> d : ∀ (h : V), P h → h (0, 0) = h (1, 0)
  · refine .dead (fun h x y => y _ ?_ _ ?_ ?_ (d h x)) s0 <;> simp [Reg, Adj] <;> omega
  --> d : ¬∀ (h : V), P h → h (0, 0) = h (1, 0)
  refine ⟨s0, fun φ K k => ?_⟩
  --> φ : Site → Site;  K : Submodule ℝ V;  k : ∀ v ∈ K, P (v ∘ φ)
  --> ⊢ ↑(NC (↑K ∩ {v | Proper (Reg i (n + 1) y) (v ∘ φ)})) ≤ ∑ o ∈ Finset.range 7, c o
  have := step_le ((arr_proper K (reg_finite (i + 1) n y) (φ ∘ shf 1))) (φ (0, 0)) (φ (-1, 1)) (φ (0, 1)) (φ (1, 1)) (φ (1, 0))
    (∀ h, P h → h (-1, 1) = h (1, 0)) fun v ⟨x, s⟩ => by
      --> v : V;  x✝ : v ∈ ↑K ∩ {v | Proper (Reg (i + 1) n y) (v ∘ φ ∘ shf 1)};  x : v ∈ ↑K
      --> s : v ∈ {v | Proper (Reg (i + 1) n y) (v ∘ φ ∘ shf 1)}
      --> ⊢ v (φ (-1, 1)) ≠ v (φ (0, 1)) ∧ v (φ (0, 1)) ≠ v (φ (1, 1)) ∧ v (φ (0, 1)) ≠ v (φ (1, 0)) ∧ v (φ (1, 1)) ≠ v (φ (1, 0)) ∧ ((∀ (h : V), P h → h (-1, 1) = h (1, 0)) → v (φ (-1, 1)) = v (φ (1, 0)))
      have s (p q : Site) (x : (p.1 - 1, p.2) ∈ Reg (i + 1) n y) (z : (q.1 - 1, q.2) ∈ Reg (i + 1) n y) (e : Adj (p.1 - 1, p.2) (q.1 - 1, q.2)) :
          v (φ p) ≠ v (φ q) := by simpa [shf] using s (p.1 - 1, p.2) x (q.1 - 1, q.2) z e
      refine ⟨s _ _ ?_ ?_ ?_, s _ _ ?_ ?_ ?_, s _ _ ?_ ?_ ?_, s _ _ ?_ ?_ ?_,
        fun t => t _ (k v x)⟩ <;> simp [Reg, Adj] <;> omega
  --> this : NC (star (↑K ∩ {v | Proper (Reg (i + 1) n y) (v ∘ φ ∘ shf 1)}) (φ (0, 0)) [φ (-1, 1), φ (0, 1), φ (1, 1), φ (1, 0)]) ≤ ∑ o ∈ Finset.range 7, if 4 ≤ o ∧ ∀ (h : V), P h → h (-1, 1) = h (1, 0) then 0 else NC (↑K ∩ {v | Proper (Reg (i + 1) n y) (v ∘ φ ∘ shf 1)} ∩ ↑(optS o (φ (0, 0)) (φ (-1, 1)) (φ (0, 1)) (φ (1, 1)) (φ (1, 0))))
  refine le_trans (Nat.cast_le.2 (le_of_eq_of_le ?_ this)) ?_
  --> ⊢ NC … = NC (star (↑K ∩ {v | Proper (Reg (i + 1) n y) (v ∘ φ ∘ shf 1)}) (φ (0, 0)) [φ (-1, 1), φ (0, 1), φ (1, 1), φ (1, 0)])
  · rw [star, Set.inter_assoc]
    --> ⊢ … = NC (↑K ∩ (… ∩ {v | ∀ x ∈ …, v (φ (0, 0)) ≠ v x}))
    congr 2; ext v
    --> v : V  ⊢ v ∈ … ↔ v ∈ … ∩ …
    simp only [List.forall_mem_cons]
    --> ⊢ … ↔ v ∈ … ∩ {v | v (φ (0, 0)) ≠ v (φ (-1, 1)) ∧ v (φ (0, 0)) ≠ v (φ (0, 1)) ∧ v (φ (0, 0)) ≠ v (φ (1, 1)) ∧ v (φ (0, 0)) ≠ v (φ (1, 0)) ∧ ∀ x ∈ [], v (φ (0, 0)) ≠ v x}
    refine ⟨fun s => ⟨fun p x q y e => s _ ?_ _ ?_ ?_, s _ ?_ _ ?_ ?_, s _ ?_ _ ?_ ?_, s _ ?_ _ ?_ ?_, s _ ?_ _ ?_ ?_, by simp⟩,
      fun ⟨s, s1, s2, s3, s4, _⟩ p x q z e => ?_⟩
    --> b : ∀ o < 7, UB (Reg (i + 1) n y✝) (Q o) (c o) ∨ …
    --> this : NC (star (↑K ∩ {v | Proper (Reg (i + 1) n y✝) (v ∘ φ ∘ shf 1)}) (φ (0, 0)) …) ≤ ∑ o ∈ Finset.range 7, if … then 0 else NC (↑K ∩ {v | Proper (Reg (i + 1) n y✝) (v ∘ φ ∘ shf 1)} ∩ …)
    --> s : v ∈ {v | Proper (Reg i (n + 1) y✝) (v ∘ φ)};  p : Site;  x : p ∈ Reg (i + 1) n y✝;  q : Site
    --> y : q ∈ Reg (i + 1) n y✝;  e : Adj p q  ⊢ shf 1 p ∈ Reg i (n + 1) y✝
    iterate 3 (simp only [Reg, Adj, shf, Set.mem_setOf_eq] at x y e ⊢; omega)
    --> s : v ∈ {v | Proper (Reg i (n + 1) y) (v ∘ φ)}  ⊢ (0, 0) ∈ Reg i (n + 1) y
    iterate 12 (simp [Reg, Adj] <;> omega)
    --> x✝ : v ∈ {v | Proper (Reg (i + 1) n y) (v ∘ φ ∘ shf 1)} ∩ {v | v (φ (0, 0)) ≠ v (φ (-1, 1)) ∧ v (φ (0, 0)) ≠ v (φ (0, 1)) ∧ v (φ (0, 0)) ≠ v (φ (1, 1)) ∧ v (φ (0, 0)) ≠ v (φ (1, 0)) ∧ ∀ x ∈ [], v (φ (0, 0)) ≠ v x}
    --> p : Site;  x : p ∈ Reg i (n + 1) y;  q : Site;  z : q ∈ Reg i (n + 1) y;  e : Adj p q
    --> s : v ∈ {v | Proper (Reg (i + 1) n y) (v ∘ φ ∘ shf 1)};  s1 : v (φ (0, 0)) ≠ v (φ (-1, 1))
    --> s2 : v (φ (0, 0)) ≠ v (φ (0, 1));  s3 : v (φ (0, 0)) ≠ v (φ (1, 1));  s4 : v (φ (0, 0)) ≠ v (φ (1, 0))
    --> right✝ : ∀ x ∈ [], v (φ (0, 0)) ≠ v x  ⊢ (v ∘ φ) p ≠ (v ∘ φ) q
    have t (q) (z : q ∈ Reg i (n + 1) y) (e : Adj (0, 0) q) : v (φ (0, 0)) ≠ v (φ q) := by
      obtain rfl | rfl | rfl | rfl : q = (-1, 1) ∨ q = (0, 1) ∨ q = (1, 1) ∨ q = (1, 0) := by
        simp only [Reg, Adj, Set.mem_setOf_eq, Prod.ext_iff] at z e ⊢; /-> e : (0 ≠ q.1 ∨ 0 ≠ q.2) ∧ 0 ≤ q.1 + 1 ∧ q.1 ≤ 0 + 1 ∧ 0 ≤ q.2 + 1 ∧ q.2 ≤ 0 + 1;  z : q.1 < ↑(n + 1) + 2 ∧ (q.2 = 0 ∧ 0 ≤ q.1 ∨ 1 ≤ q.2 ∧ q.2 ≤ ↑y + 1 ∧ -↑i - 2 ≤ q.1)  ⊢ q.1 = -1 ∧ q.2 = 1 ∨ q.1 = 0 ∧ q.2 = 1 ∨ q.1 = 1 ∧ q.2 = 1 ∨ q.1 = 1 ∧ q.2 = 0 -/ omega
      --> ⊢ v (φ (0, 0)) ≠ v (φ (-1, 1))
      all_goals assumption
    by_cases hp : p = (0, 0)
    --> hp : p = (0, 0)
    · subst hp; /-> x : (0, 0) ∈ Reg i (n + 1) y;  e : Adj (0, 0) q  ⊢ (v ∘ φ) (0, 0) ≠ (v ∘ φ) q -/ exact t q z e
    --> hp : ¬p = (0, 0)
    by_cases hq : q = (0, 0)
    --> hq : q = (0, 0)
    · subst hq; /-> z : (0, 0) ∈ Reg i (n + 1) y;  e : Adj p (0, 0)  ⊢ (v ∘ φ) p ≠ (v ∘ φ) (0, 0) -/ exact (t p x (by simp only [Adj] at e ⊢; omega)).symm
    --> hq : ¬q = (0, 0)
    have := s (p.1 - 1, p.2) ?_ (q.1 - 1, q.2) ?_ ?_
    --> this : (v ∘ φ ∘ shf 1) (p.1 - 1, p.2) ≠ (v ∘ φ ∘ shf 1) (q.1 - 1, q.2)
    · simpa [shf] using this
    --> ⊢ (p.1 - 1, p.2) ∈ Reg (i + 1) n y
    all_goals (simp only [Reg, Adj, Set.mem_setOf_eq, Prod.ext_iff] at x z e hp hq ⊢; omega)
  --> ⊢ ↑(∑ o ∈ Finset.range 7, if 4 ≤ o ∧ ∀ (h : V), P h → h (-1, 1) = h (1, 0) then 0 else NC (↑K ∩ {v | Proper (Reg (i + 1) n y) (v ∘ φ ∘ shf 1)} ∩ ↑(optS o (φ (0, 0)) (φ (-1, 1)) (φ (0, 1)) (φ (1, 1)) (φ (1, 0))))) ≤ ∑ o ∈ Finset.range 7, c o
  · push_cast
    --> ⊢ (∑ x ∈ Finset.range 7, if 4 ≤ x ∧ … then 0 else ↑(NC (… ∩ ↑(optS x (φ (0, 0)) (φ (-1, 1)) (φ (0, 1)) (φ (1, 1)) (φ (1, 0)))))) ≤ ∑ o ∈ Finset.range 7, c o
    gcongr with o ho
    --> o : ℕ;  ho : o ∈ Finset.range 7
    --> ⊢ (if 4 ≤ o ∧ … then 0 else ↑(NC (… ∩ ↑(optS o (φ (0, 0)) (φ (-1, 1)) (φ (0, 1)) (φ (1, 1)) (φ (1, 0)))))) ≤ c o
    split_ifs with t
    --> t : 4 ≤ o ∧ ∀ (h : V), P h → h (-1, 1) = h (1, 0)  ⊢ 0 ≤ c o
    · exact c0 o
    --> t : ¬(4 ≤ o ∧ ∀ (h : V), P h → h (-1, 1) = h (1, 0))
    --> ⊢ ↑(NC (↑K ∩ {v | Proper (Reg (i + 1) n y) (v ∘ φ ∘ shf 1)} ∩ ↑(optS o (φ (0, 0)) (φ (-1, 1)) (φ (0, 1)) (φ (1, 1)) (φ (1, 0))))) ≤ c o
    rw [Set.inter_right_comm]
    --> ⊢ ↑(NC (↑K ∩ … ∩ {v | Proper (Reg (i + 1) n y) (v ∘ φ ∘ shf 1)})) ≤ c o
    exact ((b o (by simpa using ho)).resolve_right (not_or.2 ⟨d, t⟩)).2 (φ ∘ shf 1) (K ⊓ optS o _ _ _ _ _)
      fun v hv => a o _ (k v hv.1) hv.2

theorem upper_of {a b : ℝ} (a1 : 1 ≤ a) (b1 : 1 ≤ b) (h : ∀ n, UB (Box n (n + 3)) (fun _ => True) (a ^ (n + 4) * b ^ ((n + 4) ^ 2))) :
    value ≤ Real.log b := by
  have t : Tendsto (fun L : ℕ => Real.log a / L + Real.log b) atTop (𝓝 (Real.log b)) := by
    simpa using (tendsto_const_div_atTop_nhds_zero_nat (Real.log a)).add_const (Real.log b)
  rw [← t.limsup_eq]
  --> ⊢ value ≤ limsup (fun L => Real.log a / ↑L + Real.log b) atTop
  refine limsup_le_limsup ?_ (isCoboundedUnder_le_of_le _ (x := 0) fun L => by positivity) t.isBoundedUnder_le
  --> ⊢ (fun L => Real.log ↑(count L) / ↑L ^ 2) ≤ᶠ[atTop] fun L => Real.log a / ↑L + Real.log b
  filter_upwards [eventually_ge_atTop 4] with L hL
  --> L : ℕ;  hL : 4 ≤ L  ⊢ Real.log ↑(count L) / ↑L ^ 2 ≤ Real.log a / ↑L + Real.log b
  have : count L ≤ a ^ L * b ^ (L ^ 2) := by
    obtain ⟨n, rfl⟩ := Nat.exists_eq_add_of_le' hL
    --> n : ℕ;  hL : 4 ≤ n + 4  ⊢ ↑(count (n + 4)) ≤ a ^ (n + 4) * b ^ (n + 4) ^ 2
    have := ((h n).move (S' := square (n + 4)) (shf 2) (fun p => ⟨(p.1 - 2, p.2), by simp [shf]⟩) (fun p q => ?_) fun p => ?_).2 id ⊤ (by simp)
    --> this : ↑(NC (↑⊤ ∩ {v | Proper (↑(square (n + 4))) (v ∘ id)})) ≤ a ^ (n + 4) * b ^ (n + 4) ^ 2
    · simpa [count_eq] using this
    --> p q : Site  ⊢ Adj (shf 2 p) (shf 2 q) ↔ Adj p q
    all_goals (simp [shf, Adj, square, Box]; omega)
  have : Real.log (count L) ≤ Real.log (a ^ L * b ^ (L ^ 2)) := by
    rcases (count L).eq_zero_or_pos with h | h
    --> h : count L = 0
    · simpa [h] using Real.log_nonneg (one_le_mul_of_one_le_of_one_le (one_le_pow₀ a1) (one_le_pow₀ b1))
    --> h : count L > 0
    · gcongr
  grw [this, Real.log_mul (by positivity) (by positivity)]
  --> ⊢ (Real.log (a ^ L) + Real.log (b ^ L ^ 2)) / ↑L ^ 2 ≤ Real.log a / ↑L + Real.log b
  have : (L : ℝ) ≠ 0 := by positivity
  apply le_of_eq; simp; /-> ⊢ (↑L * Real.log a + ↑L ^ 2 * Real.log b) / ↑L ^ 2 = Real.log a / ↑L + Real.log b -/ field_simp

end AO

end

section -- U.Main


/-! Soundness of the two-stack machine. The frontier is a pair of words, which constrain the heights. -/
namespace AO
open Problem Numerics Finset

def Sat : List ℕ → (ℕ → ℝ) → (ℕ → ℝ) → Prop
  | [], ρ, s => ρ 0 = s 0 ∧ ρ 1 = s 1
  | t :: w, ρ, s => (ρ 0 = s 0 ∧ ρ 1 = s 1) ∧
    ∃ σ : ℕ → ℝ, (∀ j < 5, gg t j < 5 → σ j = ρ (gg t j)) ∧ Sat w σ fun k => s (k + ps t)

variable {w l r : List ℕ} {ρ σ s s' : ℕ → ℝ} {p t a b n m y : ℕ} {h : V}

theorem Sat.top (x : Sat w ρ s) : ρ 0 = s 0 ∧ ρ 1 = s 1 := by
  cases w
  --> x : Sat [] ρ s
  exacts [x, x.1]

theorem Sat.congr (x : Sat w ρ s) (e : ∀ j < 5, σ j = ρ j) (f : ∀ k, s' k = s k) : Sat w σ s' := by
  obtain rfl := funext f
  cases w <;> simpa +contextual [Sat, e] using x

inductive WF : List ℕ → ℕ → ℕ → Prop
  | nil : WF [] 0 0
  | cons {t : ℕ} {w : List ℕ} {n : ℕ} : t < NT → WF w (sr t) n → WF (t :: w) (tg t) (n + ps t)

def Pre (q : ℕ) (l r : List ℕ) (h : V) (ρ : ℕ → ℝ) : Prop :=
  Sat l ρ (fun k => h (-1 - q - k, 1)) ∧ ρ 5 = h (-q, 1) ∧ ρ 6 = h (1 - q, 1) ∧ Sat r (fun j => ρ (7 + j)) fun k => h (k, 0)

def St (p : ℕ) (l r : List ℕ) (h : V) : Prop := ∃ ρ, Pre (nq p) l r h ρ ∧ ∀ i < 12, ρ (rep p i) = ρ i

noncomputable def A (t i j : ℕ) : ℕ := ∑ k ∈ range (nz t i), if Ai t i k = j then Av t i k else 0

noncomputable def xv : List ℕ → ℕ → NNReal
  | [], _ => 1
  | t :: w, j => (∑ i ∈ range (N (sr t)), xv w i * A t i j) / sc t

noncomputable def bil (l r : List ℕ) (a b : ℕ) (M : ℕ → ℕ → ℕ) : ℝ :=
  ∑ i ∈ range (N a), ∑ j ∈ range (N b), (xv l i : ℝ) * xv r j * M i j

noncomputable def XS (w : List ℕ) (a : ℕ) : ℝ := ∑ i ∈ range (N a), (xv w i : ℝ)

variable {M M' : ℕ → ℕ → ℕ}

theorem bil_nonneg : 0 ≤ bil l r a b M := by unfold bil; /-> ⊢ 0 ≤ ∑ i ∈ range (N a), ∑ j ∈ range (N b), ↑(xv l i) * ↑(xv r j) * ↑(M i j) -/ positivity

theorem bil_le (e : ∀ i < N a, ∀ j < N b, M i j ≤ M' i j) : bil l r a b M ≤ bil l r a b M' := by
  unfold bil; gcongr; /-> i : ℕ;  a✝¹ : i ∈ range (N a);  j : ℕ;  a✝ : j ∈ range (N b)  ⊢ M i j ≤ M' i j -/ simp_all

theorem bil_mul : bil l r a b (fun i j => n * M i j) = n * bil l r a b M := by
  simp only [bil, mul_sum]; congr! 2; push_cast; /-> a✝¹ : x✝¹ ∈ range (N a);  a✝ : x✝ ∈ range (N b)  ⊢ ↑(xv l x✝¹) * ↑(xv r x✝) * (↑n * ↑(M x✝¹ x✝)) = ↑n * (↑(xv l x✝¹) * ↑(xv r x✝) * ↑(M x✝¹ x✝)) -/ ring

theorem bil_sum {M : ℕ → ℕ → ℕ → ℕ} : bil l r a b (fun i j => ∑ o ∈ range n, M o i j) = ∑ o ∈ range n, bil l r a b (M o) := by
  simp only [bil, Nat.cast_sum, mul_sum]; /-> ⊢ ∑ x ∈ range (N a), ∑ x_1 ∈ range (N b), ∑ i ∈ range n, ↑(xv l x) * ↑(xv r x_1) * ↑(M i x x_1) = ∑ o ∈ range n, ∑ i ∈ range (N a), ∑ j ∈ range (N b), ↑(xv l i) * ↑(xv r j) * ↑(M o i j) -/ exact sum_comm_cycle

theorem bil_comm : bil l r a b M = bil r l b a fun i j => M j i := by
  rw [bil, bil, sum_comm]; congr! 2; /-> a✝¹ : x✝¹ ∈ range (N b);  a✝ : x✝ ∈ range (N a)  ⊢ ↑(xv l x✝) * ↑(xv r x✝¹) * ↑(M x✝ x✝¹) = ↑(xv r x✝¹) * ↑(xv l x✝) * ↑(M x✝ x✝¹) -/ ring

theorem bil_cons (e : 0 < sc t) :
    sc t * bil (t :: l) r (tg t) b M = bil l r (sr t) b fun i j => ∑ k ∈ range (N (tg t)), A t i k * M k j := by
  simp only [bil, xv]; push_cast
  --> ⊢ ↑(sc t) * ∑ x ∈ range (N (tg t)), ∑ x_1 ∈ range (N b), (∑ i ∈ range (N (sr t)), ↑(xv l i) * ↑(A t i x)) / ↑(sc t) * ↑(xv r x_1) * ↑(M x x_1) = ∑ x ∈ range (N (sr t)), ∑ x_1 ∈ range (N b), ↑(xv l x) * ↑(xv r x_1) * ∑ x_2 ∈ range (N (tg t)), ↑(A t x x_2) * ↑(M x_2 x_1)
  simp only [mul_sum, sum_mul, sum_div]
  --> ⊢ ∑ x ∈ range (N (tg t)), ∑ x_1 ∈ range (N b), ∑ i ∈ range (N (sr t)), ↑(sc t) * (↑(xv l i) * ↑(A t i x) / ↑(sc t) * ↑(xv r x_1) * ↑(M x x_1)) = ∑ x ∈ range (N (sr t)), ∑ x_1 ∈ range (N b), ∑ i ∈ range (N (tg t)), ↑(xv l x) * ↑(xv r x_1) * (↑(A t x i) * ↑(M i x_1))
  rw [sum_comm, sum_comm_cycle]; congr! 3; /-> a✝² : x✝² ∈ range (N (sr t));  a✝¹ : x✝¹ ∈ range (N b);  a✝ : x✝ ∈ range (N (tg t))  ⊢ ↑(sc t) * (↑(xv l x✝²) * ↑(A t x✝² x✝) / ↑(sc t) * ↑(xv r x✝¹) * ↑(M x✝ x✝¹)) = ↑(xv l x✝²) * ↑(xv r x✝¹) * (↑(A t x✝² x✝) * ↑(M x✝ x✝¹)) -/ field_simp

theorem UB.mix {S : Set Site} {Q : V → Prop} {e : ℕ → ℕ} {c : ℕ → ℝ} (n0 : 0 < n) (c0 : ∀ k, 0 ≤ c k) (x : n ≤ e 0 + e 1)
    (u : ∀ k < 2, e k = 0 ∨ UB S Q (c k)) : UB S Q ((∑ k ∈ range 2, e k * c k) / n) := by
  have := c0 0; have := c0 1
  --> this✝ : 0 ≤ c 0;  this : 0 ≤ c 1
  rw [sum_range_succ, sum_range_one]
  --> ⊢ UB S Q ((↑(e 0) * c 0 + ↑(e 1) * c 1) / ↑n)
  refine ⟨by positivity, fun φ K k => ?_⟩
  --> φ : Site → Site;  K : Submodule ℝ V;  k : ∀ v ∈ K, Q (v ∘ φ)
  --> ⊢ ↑(NC (↑K ∩ {v | Proper S (v ∘ φ)})) ≤ (↑(e 0) * c 0 + ↑(e 1) * c 1) / ↑n
  have (i) (hi : i < 2) : (e i : ℝ) * NC (K ∩ {v | Proper S (v ∘ φ)}) ≤ e i * c i := by
    rcases u i hi with z | z
    --> z : e i = 0
    · simp [z]
    --> z : UB S Q (c i)
    · grw [z.2 φ K k]
  grw [le_div_iff₀ (by positivity), ← this 0 two_pos, ← this 1 one_lt_two, x]
  --> ⊢ ↑(NC (↑K ∩ {v | Proper S (v ∘ φ)})) * ↑(e 0 + e 1) ≤ ↑(e 0) * ↑(NC (↑K ∩ {v | Proper S (v ∘ φ)})) + ↑(e 1) * ↑(NC (↑K ∩ {v | Proper S (v ∘ φ)}))
  push_cast; /-> ⊢ ↑(NC (↑K ∩ {v | Proper S (v ∘ φ)})) * (↑(e 0) + ↑(e 1)) ≤ … -/ linarith

noncomputable def lam : NNReal := S1 / S0

def Good (n y : ℕ) (D : NNReal) (r : List ℕ) (m p : ℕ) : Prop := ∀ l i, WF l (nl p) i → i + nq p + m = n →
  UB (Reg (i + nq p) m y) (St p l r) (D * bil l r (nl p) (nr p) (P p))

def Row (n y : ℕ) (C : NNReal) : Prop :=
  ∀ w a, WF w a n → UB (Box n y) (fun h => ∃ ρ, Sat w ρ fun k => h (k, 0)) (C * XS w a)

section
variable (F : Facts) {C D : NNReal}
include F

theorem sc_pos (t : ℕ) : 0 < sc t ∧ sc t ≤ S1 := by
  have := F.1.1; have := F.1.2.1
  --> this✝ : 0 < S0;  this : S0 ≤ S1
  unfold sc; /-> ⊢ (0 < if ps t = 0 then S0 else S1) ∧ (if ps t = 0 then S0 else S1) ≤ S1 -/ split_ifs <;> omega

theorem sparse (ht : t < NT) (ha : a < N (sr t)) (f : ℕ → ℕ) :
    ∑ k ∈ range (N (tg t)), A t a k * f k = ∑ k ∈ range (nz t a), Av t a k * f (Ai t a k) := by
  have := ((F.2.2.1 t ht).2.2.2.2.2.2 a ha).2
  --> this : ∀ k < nz t a, Ai t a k < N (tg t)
  simp only [A, sum_mul]
  --> ⊢ ∑ k ∈ range (N (tg t)), ∑ i ∈ range (nz t a), (if Ai t a i = k then Av t a i else 0) * f k = …
  rw [sum_comm]
  --> ⊢ ∑ y ∈ range (nz t a), ∑ x ∈ range (N (tg t)), (if Ai t a y = x then Av t a y else 0) * f x = …
  exact sum_congr rfl fun k hk => by simp [this k (mem_range.1 hk)]

theorem good_of_root (H : ∀ p < NP, nr p = b → ¬par p < p → Good n y D r m p) : ∀ p < NP, nr p = b → Good n y D r m p := by
  intro p
  --> p : ℕ  ⊢ p < NP → nr p = b → Good n y D r m p
  induction p using Nat.strong_induction_on with | _ p ih => ?_
  --> ih : ∀ m_1 < p, m_1 < NP → nr m_1 = b → Good n y D r m m_1
  intro hp hb
  --> hp : p < NP;  hb : nr p = b
  by_cases c : par p < p
  swap; /-> c : ¬par p < p -/ exact H p hp hb c
  --> c : par p < p
  have := F.2.2.2.2.1 p hp
  rw [if_pos c] at this
  --> this : pt p < NT ∧ sr (pt p) = nl p ∧ tg (pt p) = nl (par p) ∧ nr (par p) = nr p ∧ nq p = nq (par p) + ps (pt p) ∧ (∀ i < 12, rep p (up (pt p) (rep (par p) i)) = rep p (up (pt p) i)) ∧ (∀ j < 5, 5 ≤ gg (pt p) j ∨ rep p (gi (pt p) (gg (pt p) j)) = rep p j) ∧ ∀ i < N (nl p), ∀ j < N (nr p), ldot (pt p) (wid (par p)) i j ≤ sc (pt p) * P p i j
  generalize pt p = t at this
  --> t : ℕ
  --> this : t < NT ∧ sr t = nl p ∧ tg t = nl (par p) ∧ nr (par p) = nr p ∧ nq p = nq (par p) + ps t ∧ (∀ i < 12, rep p (up t (rep (par p) i)) = rep p (up t i)) ∧ (∀ j < 5, 5 ≤ gg t j ∨ rep p (gi t (gg t j)) = rep p j) ∧ ∀ i < N (nl p), ∀ j < N (nr p), ldot t (wid (par p)) i j ≤ sc t * P p i j
  obtain ⟨ht, e1, e2, e3, e4, r1, r2, le⟩ := this
  --> ht : t < NT;  e1 : sr t = nl p;  e2 : tg t = nl (par p);  e3 : nr (par p) = nr p
  --> e4 : nq p = nq (par p) + ps t;  r1 : ∀ i < 12, rep p (up t (rep (par p) i)) = rep p (up t i)
  --> r2 : ∀ j < 5, 5 ≤ gg t j ∨ rep p (gi t (gg t j)) = rep p j
  --> le : ∀ i < N (nl p), ∀ j < N (nr p), ldot t (wid (par p)) i j ≤ sc t * P p i j
  obtain ⟨-, -, -, g, g0, g1, -⟩ := F.2.2.1 t ht
  --> g : ∀ j < 5, gi t j < 6;  g0 : gi t 0 = 5 * ps t;  g1 : gi t 1 = 1 - ps t
  obtain ⟨q1, r3, r4, -⟩ := F.2.2.2.1 p hp
  --> q1 : nq p ≤ 1;  r3 : rep p 12 = 12;  r4 : ∀ i < 12, rep p i < 12
  have s0 := (sc_pos F t).1
  --> s0 : 0 < sc t
  intro l i wl e
  --> l : List ℕ;  i : ℕ;  wl : WF l (nl p) i;  e : i + nq p + m = n
  --> ⊢ UB (Reg (i + nq p) m y) (St p l r) (↑D * bil l r (nl p) (nr p) (P p))
  have := ih _ c (by omega) (by omega) (t :: l) (i + ps t) (e2 ▸ WF.cons ht (e1 ▸ wl)) (by omega)
  --> this : UB (Reg (i + ps t + nq (par p)) m y) (St (par p) (t :: l) r) (↑D * bil (t :: l) r (nl (par p)) (nr (par p)) (P (par p)))
  rw [show i + ps t + nq (par p) = i + nq p by omega] at this
  --> this : UB (Reg (i + nq p) m y) (St (par p) (t :: l) r) (↑D * bil (t :: l) r (nl (par p)) (nr (par p)) (P (par p)))
  refine this.mono ?_ ?_
  --> ⊢ ∀ (v : V), St p l r v → St (par p) (t :: l) r v
  · have r5 := (F.2.2.2.1 _ (c.trans hp)).2.2.1
    --> r5 : ∀ i < 12, rep (par p) i < 12
    clear this ih H le F
    rintro h ⟨ρ, ⟨x, x5, x6, z⟩, u⟩
    --> h : V;  ρ : ℕ → ℝ;  u : ∀ i < 12, ρ (rep p i) = ρ i;  x : Sat l ρ fun k => h (-1 - ↑(nq p) - ↑k, 1)
    --> x5 : ρ 5 = h (-↑(nq p), 1);  x6 : ρ 6 = h (1 - ↑(nq p), 1)
    --> z : Sat r (fun j => ρ (7 + j)) fun k => h (↑k, 0)  ⊢ St (par p) (t :: l) r h
    let σ (i : ℕ) := if i < 12 then ρ i else h (1, 1)
    have v (i) (hi : i < 12) : σ (rep p (up t i)) = σ (up t i) := by
      have : up t i ≤ 12 := by have := g i; unfold up; /-> this : i < 5 → gi t i < 6  ⊢ (if i < 5 then gi t i else if i = 5 then 5 + ps t else if i = 6 then 6 + 6 * ps t else i) ≤ 12 -/ split_ifs <;> omega
      rcases this.eq_or_lt with k | k
      --> k : up t i = 12
      · rw [k, r3]
      --> k : up t i < 12
      · simp [σ, k, r4, u]
    refine ⟨fun i => σ (up t i), ?_, fun i hi => ?_⟩
    swap; simp only; /-> wl : WF l (nl p) i✝;  e : i✝ + nq p + m = n;  hi : i < 12  ⊢ σ (up t (rep (par p) i)) = σ (up t i) -/ rw [← v i hi, ← r1 i hi, v _ (r5 i hi)]
    --> ⊢ Pre (nq (par p)) (t :: l) r h fun i => σ (up t i)
    have k (j) (hj : j < 5) : σ (up t j) = ρ (gi t j) := by simp [σ, up, hj, (g j hj).trans]
    have := x.top
    --> this : ρ 0 = h (-1 - ↑(nq p) - ↑0, 1) ∧ ρ 1 = h (-1 - ↑(nq p) - ↑1, 1)
    have q : ps t = 0 ∨ ps t = 1 ∧ nq (par p) = 0 := by omega
    refine ⟨⟨?_, ρ, fun j hj hg => ?_, x.congr (by simp) fun k => congrArg h (by simp; omega)⟩, ?_, ?_, z.congr (fun j hj => ?_) fun _ => rfl⟩
    --> ⊢ (fun i => σ (up t i)) 0 = (fun k => h (-1 - ↑(nq (par p)) - ↑k, 1)) 0 ∧ (fun i => σ (up t i)) 1 = (fun k => h (-1 - ↑(nq (par p)) - ↑k, 1)) 1
    · rcases q with q | q <;> simp [k, g0, g1, this, q, x5, e4]
    --> j : ℕ;  hj : j < 5;  hg : gg t j < 5  ⊢ ρ j = (fun i => σ (up t i)) (gg t j)
    · simp only; /-> ⊢ ρ j = σ (up t (gg t j)) -/ rw [k _ hg, ← u j (by omega), ← (r2 j hj).resolve_left (by omega), u _ ((g _ hg).trans (by omega))]
    --> ⊢ (fun i => σ (up t i)) 5 = h (-↑(nq (par p)), 1)
    iterate 2 rcases q with q | q <;> simp [σ, up, q, x5, x6, e4]
    --> j : ℕ;  hj : j < 5  ⊢ (fun i => σ (up t i)) (7 + j) = ρ (7 + j)
    interval_cases j <;> rfl
  --> ⊢ ↑D * bil (t :: l) r (nl (par p)) (nr (par p)) (P (par p)) ≤ ↑D * bil l r (nl p) (nr p) (P p)
  · gcongr
    --> ⊢ bil (t :: l) r (nl (par p)) (nr (par p)) (P (par p)) ≤ bil l r (nl p) (nr p) (P p)
    rw [← mul_le_mul_iff_right₀ (Nat.cast_pos.2 s0), ← e2, bil_cons s0, ← bil_mul, e1, e3]
    --> ⊢ (bil l r (nl p) (nr p) fun i j => ∑ k ∈ range (N (tg t)), A t i k * P (par p) k j) ≤ bil l r (nl p) (nr p) fun i j => sc t * P p i j
    exact bil_le fun i hi j hj => (sparse F ht (e1 ▸ hi) _).trans_le (le i hi j hj)

theorem pop (hp : p < NP) (q : nq p = 0) (o : ℕ) (x : St p l (t :: r) h)
    (e : Opt o (h (0, 0)) (h (-1, 1)) (h (0, 1)) (h (1, 1)) (h (ps t, 0))) :
    ∃ ρ : ℕ → ℝ, Pre (ps t) l r (h ∘ shf (ps t)) (fun i => ρ (sg p t o i)) ∧ ρ (rep p 7) = h (0, 0) := by
  obtain ⟨-, -, r4, -⟩ := F.2.2.2.1 p hp
  --> r4 : ∀ i < 12, rep p i < 12
  clear F
  obtain ⟨ρ, ⟨x, x5, x6, ⟨x7, -⟩, τ, g, z⟩, u⟩ := x
  --> ρ : ℕ → ℝ;  u : ∀ i < 12, ρ (rep p i) = ρ i;  x : Sat l ρ fun k => h (-1 - ↑(nq p) - ↑k, 1)
  --> x5 : ρ 5 = h (-↑(nq p), 1);  x6 : ρ 6 = h (1 - ↑(nq p), 1)
  --> x7 : (fun j => ρ (7 + j)) 0 = (fun k => h (↑k, 0)) 0;  τ : ℕ → ℝ
  --> g : ∀ j < 5, gg t j < 5 → τ j = (fun j => ρ (7 + j)) (gg t j)
  --> z : Sat r τ fun k => (fun k => h (↑k, 0)) (k + ps t)
  obtain ⟨σ, s1, s2, s3⟩ : ∃ σ : ℕ → ℝ, σ (rep p 7) = h (0, 0) ∧ (∀ i < 7, σ (nm p t i) = ρ i) ∧ ∀ j < 5, σ (nm p t (7 + j)) = τ j := by
    refine ⟨fun i => if i < 12 then ρ i else τ (i - 12), by simpa [r4, u] using x7, fun i hi => ?_, fun j hj => ?_⟩
    --> i : ℕ;  hi : i < 7  ⊢ (fun i => if i < 12 then ρ i else τ (i - 12)) (nm p t i) = ρ i
    · simp [nm, hi, r4, u, show i < 12 by omega]
    --> j : ℕ;  hj : j < 5  ⊢ (fun i => if i < 12 then ρ i else τ (i - 12)) (nm p t (7 + j)) = τ j
    · by_cases c : gg t j < 5
      --> c : gg t j < 5
      · simp [nm, c, r4, u, g, hj, show 7 + gg t j < 12 by omega]
      --> c : ¬gg t j < 5
      · simp [nm, c, show 7 + j + 5 = 12 + j by omega]
  have (i : ℕ) : σ (sg p t o i) = σ (nm p t i) := by
    have : Opt o (σ (rep p 7)) (σ (nm p t 0)) (σ (nm p t 5)) (σ (nm p t 6)) (σ (nm p t 7)) := by
      simpa [s1, s2, s3 0, x.top, z.top, x5, x6, q] using e
    clear * - this
    unfold sg; unfold Opt at this; /-> this : (o = 1 → σ (rep p 7) = σ (nm p t 5)) ∧ (o = 2 ∨ o = 5 → σ (rep p 7) = σ (nm p t 6)) ∧ (o = 3 ∨ o = 6 → σ (rep p 7) = σ (nm p t 7)) ∧ (4 ≤ o → σ (rep p 7) = σ (nm p t 0))  ⊢ σ (if o = 1 ∧ nm p t i = nm p t 5 ∨ (o = 2 ∨ o = 5) ∧ nm p t i = nm p t 6 ∨ (o = 3 ∨ o = 6) ∧ nm p t i = nm p t 7 ∨ 4 ≤ o ∧ nm p t i = nm p t 0 then rep p 7 else nm p t i) = σ (nm p t i) -/ grind
  refine ⟨σ, ?_, s1⟩
  --> ⊢ Pre (ps t) l r (h ∘ shf (ps t)) fun i => σ (sg p t o i)
  simp only [this]
  --> ⊢ Pre (ps t) l r (h ∘ shf (ps t)) fun i => σ (nm p t i)
  refine ⟨x.congr (fun j hj => s2 j (by omega)) fun k => ?_, ?_, ?_, z.congr s3 fun k => ?_⟩ <;> simp [shf, s2, x5, x6, q]
  --> k : ℕ  ⊢ h (-1 - ↑(ps t) - ↑k + ↑(ps t), 1) = h (-1 - ↑k, 1)
  exact congrArg h (by simp; /-> ⊢ -1 - ↑(ps t) - ↑k + ↑(ps t) = -1 - ↑k -/ omega)

theorem good_cons (ht : t < NT) (H : ∀ p < NP, nr p = sr t → Good n y D r m p) (hp : p < NP) (e : nr p = tg t) (c : ¬par p < p) :
    Good n y (D * lam ^ ps t) (t :: r) (m + ps t) p := by
  have := F.2.2.2.2.1 p hp
  rw [if_neg c] at this
  have q := this.1
  --> q : nq p = 0
  obtain ⟨op, le⟩ := (this.2 t ht).resolve_left (by omega)
  --> le : ∀ i < N (nl p), ∀ j < N (sr t), rhs (blk p t) t i j ≤ rdot t (wid p) i j
  clear this
  have p1 := (F.2.2.1 t ht).2.1
  --> p1 : ps t ≤ 1
  have s0 := F.1.1
  --> s0 : 0 < S0
  intro l i wl hn
  --> l : List ℕ;  i : ℕ;  wl : WF l (nl p) i;  hn : i + nq p + (m + ps t) = n
  --> ⊢ UB (Reg (i + nq p) (m + ps t) y) (St p l (t :: r)) (↑(D * lam ^ ps t) * bil l (t :: r) (nl p) (nr p) (P p))
  let c (o : ℕ) : ℝ := (∑ k ∈ range 2, ew (blk p t) o k * (D * bil l r (nl p) (sr t) (P (ep (blk p t) o k)))) / S0
  have c0 (o) : 0 ≤ c o := by simp only [c, bil]; /-> ⊢ 0 ≤ (∑ k ∈ range 2, ↑(ew (blk p t) o k) * (↑D * ∑ i ∈ range (N (nl p)), ∑ j ∈ range (N (sr t)), ↑(xv l i) * ↑(xv r j) * ↑(P (ep (blk p t) o k) i j))) / ↑S0 -/ positivity
  let Q (o : ℕ) (h : V) := ∃ ρ : ℕ → ℝ, Pre (ps t) l r h fun i => ρ (sg p t o i)
  have key (o) (ho : o < 1 + 6 * ps t) : UB (Reg (i + ps t) m y) (Q o) (c o) ∨
      ps t = 1 ∧ (rep p 7 = nm p t 7 ∨ 4 ≤ o ∧ nm p t 0 = nm p t 7) := by
    rcases op o ho with ⟨x, z⟩ | x | x
    --> x : S0 ≤ ew (blk p t) o 0 + ew (blk p t) o 1
    --> z : ∀ k < 2, ew (blk p t) o k = 0 ∨ ep (blk p t) o k < NP ∧ nl (ep (blk p t) o k) = nl p ∧ nr (ep (blk p t) o k) = sr t ∧ nq (ep (blk p t) o k) = ps t ∧ ∀ i < 12, sg p t o (rep (ep (blk p t) o k) i) = sg p t o i
    · refine .inl (.mix s0 (fun _ => mul_nonneg D.2 bil_nonneg) x fun k hk => (z k hk).imp_right fun ⟨e1, e2, e3, e4, u⟩ => ?_)
      --> k : ℕ;  hk : k < 2
      --> x✝ : ep (blk p t) o k < NP ∧ nl (ep (blk p t) o k) = nl p ∧ nr (ep (blk p t) o k) = sr t ∧ nq (ep (blk p t) o k) = ps t ∧ ∀ i < 12, sg p t o (rep (ep (blk p t) o k) i) = sg p t o i
      --> e1 : ep (blk p t) o k < NP;  e2 : nl (ep (blk p t) o k) = nl p;  e3 : nr (ep (blk p t) o k) = sr t
      --> e4 : nq (ep (blk p t) o k) = ps t;  u : ∀ i < 12, sg p t o (rep (ep (blk p t) o k) i) = sg p t o i
      --> ⊢ UB (Reg (i + ps t) m y) (Q o) (↑D * bil l r (nl p) (sr t) (P (ep (blk p t) o k)))
      have := H _ e1 e3 l i (e2 ▸ wl) (by clear op z; /-> ⊢ i + nq (ep (blk p t) o k) + m = n -/ omega)
      --> this : UB (Reg (i + nq (ep (blk p t) o k)) m y) (St (ep (blk p t) o k) l r) (↑D * bil l r (nl (ep (blk p t) o k)) (nr (ep (blk p t) o k)) (P (ep (blk p t) o k)))
      rw [e2, e3, e4] at this
      --> this : UB (Reg (i + ps t) m y) (St (ep (blk p t) o k) l r) (↑D * bil l r (nl p) (sr t) (P (ep (blk p t) o k)))
      exact this.mono (fun h ⟨ρ, x⟩ => ⟨fun i => ρ (sg p t o i), e4 ▸ x, fun i hi => congrArg ρ (u i hi)⟩) le_rfl
    --> x : sg p t o 0 = sg p t o 1 ∨ sg p t o 7 = sg p t o 8 ∨ sg p t o 5 = sg p t o 6 ∨ sg p t o 5 = sg p t o 7 ∨ sg p t o 6 = sg p t o 7 ∨ sg p t o 6 = sg p t o 8 ∨ ps t = 0 ∧ (sg p t o 5 = sg p t o 8 ∨ sg p t o 0 = sg p t o 7)
    · refine .inl (.dead (fun h ⟨ρ, x0, x5, x6, x7⟩ s => ?_) (c0 o))
      --> h : V;  x✝ : Q o h;  s : Proper (Reg (i + ps t) m y) h;  ρ : ℕ → ℝ
      --> x0 : Sat l (fun i => ρ (sg p t o i)) fun k => h (-1 - ↑(ps t) - ↑k, 1)
      --> x5 : (fun i => ρ (sg p t o i)) 5 = h (-↑(ps t), 1)
      --> x6 : (fun i => ρ (sg p t o i)) 6 = h (1 - ↑(ps t), 1)
      --> x7 : Sat r (fun j => (fun i => ρ (sg p t o i)) (7 + j)) fun k => h (↑k, 0)  ⊢ False
      obtain ⟨x0, x1⟩ := x0.top
      --> x0 : ρ (sg p t o 0) = h (-1 - ↑(ps t) - ↑0, 1);  x1 : ρ (sg p t o 1) = h (-1 - ↑(ps t) - ↑1, 1)
      obtain ⟨x7, x8⟩ := x7.top
      --> x7 : (fun i => ρ (sg p t o i)) (7 + 0) = h (↑0, 0)
      --> x8 : (fun i => ρ (sg p t o i)) (7 + 1) = h (↑1, 0)
      simp only [Nat.reduceAdd] at x0 x1 x5 x6 x7 x8
      --> x5 : ρ (sg p t o 5) = h (-↑(ps t), 1);  x6 : ρ (sg p t o 6) = h (1 - ↑(ps t), 1)
      --> x7 : ρ (sg p t o 7) = h (↑0, 0);  x8 : ρ (sg p t o 8) = h (↑1, 0)
      have k {u v} (e : h u = h v) a b c := s u a v b c e
      --> k : ∀ {u v : Site}, h u = h v → u ∈ Reg (i + ps t) m y → v ∈ Reg (i + ps t) m y → Adj u v → False
      clear op le
      rcases x with x | x | x | x | x | x | ⟨_, x | x⟩ <;> replace x := congrArg ρ x <;> simp only [x0, x1, x5, x6, x7, x8] at x <;>
        apply k x <;> simp [Reg, Adj] <;> omega
    --> x : ps t = 1 ∧ (rep p 7 = nm p t 7 ∨ 4 ≤ o ∧ nm p t 0 = nm p t 7)
    · exact .inr x
  refine UB.mono (c := ∑ o ∈ range (1 + 6 * ps t), c o) ?_ (fun _ => id) ?_
  --> ⊢ UB (Reg (i + nq p) (m + ps t) y) (St p l (t :: r)) (∑ o ∈ range (1 + 6 * ps t), c o)
  · clear op le
    have pp {h} o x e : Q o (h ∘ shf (ps t)) := (pop F hp q o x e).imp fun _ => And.left
    rw [q]
    --> ⊢ UB (Reg (i + 0) (m + ps t) y) (St p l (t :: r)) (∑ o ∈ range (1 + 6 * ps t), c o)
    obtain k | k : ps t = 0 ∨ ps t = 1 := by omega
    · simp [k] at key ⊢
      --> key : UB (Reg i m y) (Q 0) (c 0)  ⊢ UB (Reg i m y) (St p l (t :: r)) (c 0)
      exact key.mono (fun h x => by simpa [k, Function.comp_def, shf] using pp 0 x (by simp [Opt])) le_rfl
    rw [k] at key pp ⊢
    --> key : ∀ o < 1 + 6 * 1, UB (Reg (i + 1) m y) (Q o) (c o) ∨ 1 = 1 ∧ (rep p 7 = nm p t 7 ∨ 4 ≤ o ∧ nm p t 0 = nm p t 7)
    --> pp : ∀ {h : Site → ℝ} (o : ℕ), St p l (t :: r) h → Opt o (h (0, 0)) (h (-1, 1)) (h (0, 1)) (h (1, 1)) (h (↑1, 0)) → Q o (h ∘ shf 1)
    --> ⊢ UB (Reg (i + 0) (m + 1) y) (St p l (t :: r)) (∑ o ∈ range (1 + 6 * 1), c o)
    refine .step c c0 Q (fun o h => pp o) fun o ho => (key o ho).imp_right fun x => x.2.imp ?_ (And.imp_right ?_)
    --> o : ℕ;  ho : o < 7;  x : 1 = 1 ∧ (rep p 7 = nm p t 7 ∨ 4 ≤ o ∧ nm p t 0 = nm p t 7)
    --> ⊢ rep p 7 = nm p t 7 → ∀ (h : V), St p l (t :: r) h → h (0, 0) = h (1, 0)
    all_goals
      intro u h x
      obtain ⟨ρ, ⟨x, -, -, z⟩, v⟩ := pop F hp q 0 x (by simp [Opt])
      have x := x.top.1
      have z := z.top.1
      simp [sg, shf, k, u] at x z v
      linarith
  --> ⊢ ∑ o ∈ range (1 + 6 * ps t), c o ≤ ↑(D * lam ^ ps t) * bil l (t :: r) (nl p) (nr p) (P p)
  · have := bil_le (l := l) (r := r) fun i hi j hj => (le i hi j hj).trans (sparse F ht hj (P p i)).ge
    --> this : bil l r (nl p) (sr t) (rhs (blk p t) t) ≤ bil l r (nl p) (sr t) fun i j => ∑ k ∈ range (N (tg t)), A t j k * P p i k
    conv_rhs at this => rw [bil_comm, ← bil_cons (sc_pos F t).1, ← bil_comm]
    --> this : bil l r (nl p) (sr t) (rhs (blk p t) t) ≤ ↑(sc t) * bil l (t :: r) (nl p) (tg t) (P p)
    have k (a b : ℕ) : (if a = 0 then 0 else a * b) = a * b := by split_ifs with h <;> simp [h]
    unfold rhs at this
    --> this : (bil l r (nl p) (sr t) fun i j => ∑ o ∈ range (1 + 6 * ps t), ∑ k ∈ range 2, if ew (blk p t) o k = 0 then 0 else ew (blk p t) o k * P (ep (blk p t) o k) i j) ≤ …
    simp only [k, bil_sum, bil_mul] at this
    --> this : ∑ x ∈ range (1 + 6 * ps t), ∑ x_1 ∈ range 2, ↑(ew (blk p t) x x_1) * bil l r (nl p) (sr t) (P (ep (blk p t) x x_1)) ≤ …
    simp only [c, ← sum_div, mul_left_comm _ (D : ℝ), ← mul_sum]
    --> ⊢ (↑D * ∑ i ∈ range (1 + 6 * ps t), ∑ i_1 ∈ range 2, ↑(ew (blk p t) i i_1) * bil l r (nl p) (sr t) (P (ep (blk p t) i i_1))) / ↑S0 ≤ …
    grw [this, e]
    --> ⊢ ↑D * (↑(sc t) * bil l (t :: r) (nl p) (tg t) (P p)) / ↑S0 ≤ ↑(D * lam ^ ps t) * bil l (t :: r) (nl p) (tg t) (P p)
    apply le_of_eq
    --> ⊢ ↑D * (↑(sc t) * bil l (t :: r) (nl p) (tg t) (P p)) / ↑S0 = ↑(D * lam ^ ps t) * bil l (t :: r) (nl p) (tg t) (P p)
    obtain k | k := Nat.le_one_iff_eq_zero_or_eq_one.1 p1 <;> simp [sc, k, lam] <;> field_simp

theorem good (R : Row n y C) (wr : WF r b m) : ∀ p < NP, nr p = b → Good n y (2 ^ 18 * C * lam ^ m) r m p := by
  induction wr with
  | cons ht _ ih =>
    --> ht : t✝ < NT;  a✝ : WF w✝ (sr t✝) n✝
    --> ih : ∀ p < NP, nr p = sr t✝ → Good n y (2 ^ 18 * C * lam ^ n✝) w✝ n✝ p
    --> ⊢ ∀ p < NP, nr p = tg t✝ → Good n y (2 ^ 18 * C * lam ^ (n✝ + ps t✝)) (t✝ :: w✝) (n✝ + ps t✝) p
    rw [pow_add lam, ← mul_assoc]
    --> ⊢ ∀ p < NP, nr p = tg t✝ → Good n y (2 ^ 18 * C * lam ^ n✝ * lam ^ ps t✝) (t✝ :: w✝) (n✝ + ps t✝) p
    exact good_of_root F fun p => good_cons F ht ih
  | nil =>
    --> ⊢ ∀ p < NP, nr p = 0 → Good n y (2 ^ 18 * C * lam ^ 0) [] 0 p
    refine good_of_root F fun p hp e c l i wl hn => ?_
    --> p : ℕ;  hp : p < NP;  e : nr p = 0;  c : ¬par p < p;  l : List ℕ;  i : ℕ;  wl : WF l (nl p) i
    --> hn : i + nq p + 0 = n
    --> ⊢ UB (Reg (i + nq p) 0 y) (St p l []) (↑(2 ^ 18 * C * lam ^ 0) * bil l [] (nl p) (nr p) (P p))
    have := F.2.2.2.2.1 p hp
    rw [if_neg c] at this
    replace this := this.1
    --> this : nq p = 0
    obtain rfl : i = n := by omega
    refine (((R l _ wl).move (S' := {p | (-1 - p.1, p.2 - 1) ∈ Box i y}) (fun p => (-1 - p.1, p.2 + 1))
      (fun p => ⟨(-1 - p.1, p.2 - 1), by simp⟩) (fun p q => by simp only [Adj]; omega) (by simp)).crude (reg_finite ..)
      {(0, 0), (1, 0)} card_le_two (fun p => ?_) (fun p => ?_)).mono (fun h ⟨ρ, x, _⟩ => ⟨ρ, by simpa [this] using x.1⟩) ?_
    --> hp : p✝ < NP;  e : nr p✝ = 0;  c : ¬par p✝ < p✝;  wl : WF l (nl p✝) i;  this : nq p✝ = 0
    --> hn : i + nq p✝ + 0 = i;  p : Site
    --> ⊢ p ∈ {p | (-1 - p.1, p.2 - 1) ∈ Box i y} → p ∈ Reg (i + nq p✝) 0 y
    iterate 2 (simp [Reg, Box, Prod.ext_iff]; omega)
    --> ⊢ 2 ^ 18 * (↑C * XS l (nl p)) ≤ ↑(2 ^ 18 * C * lam ^ 0) * bil l [] (nl p) (nr p) (P p)
    push_cast
    --> ⊢ 2 ^ 18 * (↑C * XS l (nl p)) ≤ 2 ^ 18 * ↑C * ↑lam ^ 0 * bil l [] (nl p) (nr p) (P p)
    rw [pow_zero, mul_one, mul_assoc, XS, bil]
    --> ⊢ 2 ^ 18 * (↑C * ∑ i ∈ range (N (nl p)), ↑(xv l i)) ≤ 2 ^ 18 * (↑C * ∑ i ∈ range (N (nl p)), ∑ j ∈ range (N (nr p)), ↑(xv l i) * ↑(xv [] j) * ↑(P p i j))
    gcongr with i hi
    --> wl : WF l (nl p) i✝;  R : Row i✝ y C;  hn : i✝ + nq p + 0 = i✝;  hi : i ∈ range (N (nl p))
    --> ⊢ ↑(xv l i) ≤ ∑ j ∈ range (N (nr p)), ↑(xv l i) * ↑(xv [] j) * ↑(P p i j)
    have n0 : 0 < N (nr p) := e ▸ F.1.2.2.2.2.1
    refine le_trans ?_ (single_le_sum (fun _ _ => by positivity) (mem_range.2 n0))
    --> ⊢ ↑(xv l i) ≤ ↑(xv l i) * ↑(xv [] 0) * ↑(P p i 0)
    grw [← ((F.2.2.2.1 p hp).2.2.2 i (mem_range.1 hi) 0 n0).1]
    --> ⊢ ↑(xv l i) ≤ ↑(xv l i) * ↑(xv [] 0) * ↑1
    simp [xv]


theorem row_succ (R : Row n y C) : Row n (y + 1) (C * (2 ^ 76 * N 0 * lam ^ n)) := by
  intro w a wf
  --> w : List ℕ;  a : ℕ;  wf : WF w a n
  --> ⊢ UB (Box n (y + 1)) (fun h => ∃ ρ, Sat w ρ fun k => h (↑k, 0)) (↑(C * (2 ^ 76 * ↑(N 0) * lam ^ n)) * XS w a)
  obtain ⟨hp, e1, e2, e3, u⟩ := F.2.1 a (by cases wf; /-> R : Row 0 y C  ⊢ 0 < NL -/ exacts [F.1.2.2.1, (F.2.2.1 _ ‹_›).1])
  --> hp : ini a < NP;  e1 : nl (ini a) = 0;  e2 : nr (ini a) = a;  e3 : nq (ini a) = 0
  --> u : ∀ i < 12, rep (ini a) i = i
  refine ((good F R wf _ hp e2 [] 0 (e1.symm ▸ .nil) (by omega)).crude (box_finite ..)
    {(-1, 0), (-2, 0)} card_le_two (fun p => ?_) (fun p => ?_)).mono (fun h ⟨ρ, x⟩ => ?_) ?_
  --> p : Site  ⊢ p ∈ Reg (0 + nq (ini a)) n y → p ∈ Box n (y + 1)
  iterate 2 (simp [Reg, Box, Prod.ext_iff]; omega)
  --> h : V;  x✝ : ∃ ρ, Sat w ρ fun k => h (↑k, 0);  ρ : ℕ → ℝ;  x : Sat w ρ fun k => h (↑k, 0)
  --> ⊢ St (ini a) [] w h
  · exact ⟨fun i => if i < 5 then h (-1 - i, 1) else if i < 7 then h (i - 5, 1) else ρ (i - 7),
      by simpa [Pre, Sat, e3, show ∀ j, ¬7 + j < 5 by omega], fun i hi => by rw [u i hi]⟩
  --> ⊢ 2 ^ 18 * (↑(2 ^ 18 * C * lam ^ n) * bil [] w (nl (ini a)) (nr (ini a)) (P (ini a))) ≤ ↑(C * (2 ^ 76 * ↑(N 0) * lam ^ n)) * XS w a
  grw [bil_le fun i hi j hj => ((F.2.2.2.1 _ hp).2.2.2 i hi j hj).2]
  --> ⊢ 2 ^ 18 * (↑(2 ^ 18 * C * lam ^ n) * bil [] w (nl (ini a)) (nr (ini a)) fun i j => 1099511627776) ≤ …
  simp [bil, xv, e1, e2, XS, ← sum_mul]
  --> ⊢ 2 ^ 18 * (2 ^ 18 * ↑C * ↑lam ^ n * (↑(N 0) * ((∑ i ∈ range (N a), ↑(xv w i)) * 1099511627776))) ≤ ↑C * (2 ^ 76 * ↑(N 0) * ↑lam ^ n) * ∑ i ∈ range (N a), ↑(xv w i)
  linarith

theorem row_zero (n : ℕ) : Row n 0 (2 ^ (n + 3) * S1 ^ (lev 0 + 2 * n)) := by
  refine fun w a wf => (UB.base n).mono (fun _ => id) ?_
  --> w : List ℕ;  a : ℕ;  wf : WF w a n  ⊢ 2 ^ (n + 3) ≤ ↑(2 ^ (n + 3) * ↑S1 ^ (lev 0 + 2 * n)) * XS w a
  have s1 : (1 : ℝ) ≤ S1 := mod_cast F.1.1.trans_le F.1.2.1
  push_cast
  --> ⊢ 2 ^ (n + 3) ≤ 2 ^ (n + 3) * ↑S1 ^ (lev 0 + 2 * n) * XS w a
  rw [mul_assoc]
  --> ⊢ 2 ^ (n + 3) ≤ 2 ^ (n + 3) * (↑S1 ^ (lev 0 + 2 * n) * XS w a)
  refine le_mul_of_one_le_right (by positivity) ((one_le_pow₀ (n := lev a) s1).trans ?_)
  --> ⊢ ↑S1 ^ lev a ≤ ↑S1 ^ (lev 0 + 2 * n) * XS w a
  induction wf with
  --> ⊢ ↑S1 ^ lev 0 ≤ ↑S1 ^ (lev 0 + 2 * 0) * XS [] 0
  | nil => simp [XS, xv]; /-> ⊢ ↑S1 ^ lev 0 ≤ ↑S1 ^ lev 0 * ↑(N 0) -/ exact le_mul_of_one_le_right (by positivity) (mod_cast F.1.2.2.2.2.1)
  | @cons t w n ht _ ih =>
    --> t : ℕ;  ht : t < NT;  a✝ : WF w (sr t) n;  ih : ↑S1 ^ lev (sr t) ≤ ↑S1 ^ (lev 0 + 2 * n) * XS w (sr t)
    --> ⊢ ↑S1 ^ lev (tg t) ≤ ↑S1 ^ (lev 0 + 2 * (n + ps t)) * XS (t :: w) (tg t)
    obtain ⟨-, -, e, -, -, -, u⟩ := F.2.2.1 t ht
    --> e : lev (tg t) + 1 ≤ lev (sr t) + 2 * ps t
    --> u : ∀ i < N (sr t), 1 ≤ ∑ k ∈ range (nz t i), Av t i k ∧ ∀ k < nz t i, Ai t i k < N (tg t)
    obtain ⟨s0, s⟩ := sc_pos F t
    --> s0 : 0 < sc t;  s : sc t ≤ S1
    have : XS w (sr t) / S1 ≤ XS (t :: w) (tg t) := by
      simp only [XS, xv]; push_cast
      --> ⊢ (∑ i ∈ range (N (sr t)), ↑(xv w i)) / ↑S1 ≤ ∑ i ∈ range (N (tg t)), (∑ i_1 ∈ range (N (sr t)), ↑(xv w i_1) * ↑(A t i_1 i)) / ↑(sc t)
      rw [← sum_div, sum_comm]
      --> ⊢ … ≤ (∑ y ∈ range (N (sr t)), ∑ x ∈ range (N (tg t)), ↑(xv w y) * ↑(A t y x)) / ↑(sc t)
      gcongr with i hi
      --> i : ℕ;  hi : i ∈ range (N (sr t))  ⊢ ↑(xv w i) ≤ ∑ x ∈ range (N (tg t)), ↑(xv w i) * ↑(A t i x)
      rw [← mul_sum]
      --> ⊢ ↑(xv w i) ≤ ↑(xv w i) * ∑ i_1 ∈ range (N (tg t)), ↑(A t i i_1)
      exact le_mul_of_one_le_right (by positivity) (mod_cast (u i (mem_range.1 hi)).1.trans (by simpa using (sparse F ht (mem_range.1 hi) 1).ge))
    grw [← this, mul_div, le_div_iff₀ (by positivity), ← pow_succ, pow_le_pow_right₀ s1 e, pow_add, ih]
    --> ⊢ ↑S1 ^ (lev 0 + 2 * n) * XS w (sr t) * ↑S1 ^ (2 * ps t) ≤ ↑S1 ^ (lev 0 + 2 * (n + ps t)) * XS w (sr t)
    apply le_of_eq; /-> ⊢ ↑S1 ^ (lev 0 + 2 * n) * XS w (sr t) * ↑S1 ^ (2 * ps t) = ↑S1 ^ (lev 0 + 2 * (n + ps t)) * XS w (sr t) -/ ring

theorem row (n y : ℕ) : Row n y (2 ^ (n + 3) * S1 ^ (lev 0 + 2 * n) * (2 ^ 76 * N 0 * lam ^ n) ^ y) := by
  induction y with
  --> ⊢ Row n 0 (2 ^ (n + 3) * ↑S1 ^ (lev 0 + 2 * n) * (2 ^ 76 * ↑(N 0) * lam ^ n) ^ 0)
  | zero => simpa using row_zero F n
  --> ih : Row n y (2 ^ (n + 3) * ↑S1 ^ (lev 0 + 2 * n) * (2 ^ 76 * ↑(N 0) * lam ^ n) ^ y)
  --> ⊢ Row n (y + 1) (2 ^ (n + 3) * ↑S1 ^ (lev 0 + 2 * n) * (2 ^ 76 * ↑(N 0) * lam ^ n) ^ (y + 1))
  | succ y ih => rw [pow_succ _ y, ← mul_assoc]; /-> ⊢ Row n (y + 1) (2 ^ (n + 3) * ↑S1 ^ (lev 0 + 2 * n) * (2 ^ 76 * ↑(N 0) * lam ^ n) ^ y * (2 ^ 76 * ↑(N 0) * lam ^ n)) -/ exact row_succ F ih

theorem vac : ∃ B : ℝ, 1 ≤ B ∧ ∀ n, ∃ w, WF w 0 n ∧ (∀ s, Sat w s s) ∧ XS w 0 ≤ B ^ (n + 1) := by
  obtain ⟨-, -, -, ht, n0, e1, e2, e3, g⟩ := F.1
  --> ht : 0 < NT;  n0 : 0 < N 0;  e1 : sr 0 = 0;  e2 : tg 0 = 0;  e3 : ps 0 = 1;  g : ∀ j < 5, 5 ≤ gg 0 j
  obtain ⟨B, b1, b2⟩ : ∃ B : ℝ, N 0 ≤ B ∧ ∀ i ∈ range (N 0), ∑ j ∈ range (N 0), (A 0 i j : ℝ) / sc 0 ≤ B :=
    ((Filter.eventually_ge_atTop _).and ((Filter.eventually_all_finset _).2 fun _ _ => Filter.eventually_ge_atTop _)).exists
  have b0 : 1 ≤ B := le_trans (mod_cast n0) b1
  refine ⟨B, b0, fun n => ?_⟩
  --> n : ℕ
  induction n with
  --> ⊢ ∃ w, WF w 0 0 ∧ (∀ (s : ℕ → ℝ), Sat w s s) ∧ XS w 0 ≤ B ^ (0 + 1)
  | zero => exact ⟨[], .nil, by simpa [Sat, XS, xv]⟩
  | succ n ih =>
    --> ih : ∃ w, WF w 0 n ∧ (∀ (s : ℕ → ℝ), Sat w s s) ∧ XS w 0 ≤ B ^ (n + 1)
    --> ⊢ ∃ w, WF w 0 (n + 1) ∧ (∀ (s : ℕ → ℝ), Sat w s s) ∧ XS w 0 ≤ B ^ (n + 1 + 1)
    obtain ⟨w, x, z, u⟩ := ih
    --> w : List ℕ;  x : WF w 0 n;  z : ∀ (s : ℕ → ℝ), Sat w s s;  u : XS w 0 ≤ B ^ (n + 1)
    refine ⟨0 :: w, by simpa [e2, e3] using WF.cons ht (e1.symm ▸ x), fun s => ⟨by simp, _, fun j a b => (b.not_ge (g j a)).elim, z _⟩, ?_⟩
    --> ⊢ XS (0 :: w) 0 ≤ B ^ (n + 1 + 1)
    grw [pow_succ, ← u]
    --> ⊢ XS (0 :: w) 0 ≤ XS w 0 * B
    simp only [XS, xv, e1]; push_cast
    --> ⊢ ∑ x ∈ range (N 0), (∑ i ∈ range (N 0), ↑(xv w i) * ↑(A 0 i x)) / ↑(sc 0) ≤ (∑ i ∈ range (N 0), ↑(xv w i)) * B
    simp only [sum_div, mul_div_assoc]
    --> ⊢ ∑ x ∈ range (N 0), ∑ x_1 ∈ range (N 0), ↑(xv w x_1) * (↑(A 0 x_1 x) / ↑(sc 0)) ≤ (∑ i ∈ range (N 0), ↑(xv w i)) * B
    rw [sum_comm, sum_mul]
    --> ⊢ ∑ y ∈ range (N 0), ∑ x ∈ range (N 0), ↑(xv w y) * (↑(A 0 y x) / ↑(sc 0)) ≤ ∑ i ∈ range (N 0), ↑(xv w i) * B
    gcongr with i hi
    --> i : ℕ;  hi : i ∈ range (N 0)  ⊢ ∑ x ∈ range (N 0), ↑(xv w i) * (↑(A 0 i x) / ↑(sc 0)) ≤ ↑(xv w i) * B
    grw [← mul_sum, b2 i hi]

theorem upper : value ≤ Real.log (S1 / S0) := by
  obtain ⟨B, b, v⟩ := vac F
  --> B : ℝ;  b : 1 ≤ B;  v : ∀ (n : ℕ), ∃ w, WF w 0 n ∧ (∀ (s : ℕ → ℝ), Sat w s s) ∧ XS w 0 ≤ B ^ (n + 1)
  have s1 : (1 : ℝ) ≤ S1 := mod_cast F.1.1.trans_le F.1.2.1
  have n1 : (1 : ℝ) ≤ N 0 := mod_cast F.1.2.2.2.2.1
  have l1 : (1 : ℝ) ≤ lam := (one_le_div (Nat.cast_pos.2 F.1.1)).2 (mod_cast F.1.2.1)
  have s2 := one_le_pow₀ (n := lev 0 + 2) s1
  --> s2 : 1 ≤ ↑S1 ^ (lev 0 + 2)
  refine upper_of (b := lam) (a := 2 * S1 ^ (lev 0 + 2) * (2 ^ 76 * N 0) * B) (by grw [← b, ← n1, ← s2]; norm_num) l1 fun n => ?_
  --> n : ℕ
  --> ⊢ UB (Box n (n + 3)) (fun x => True) ((2 * ↑S1 ^ (lev 0 + 2) * (2 ^ 76 * ↑(N 0)) * B) ^ (n + 4) * ↑lam ^ (n + 4) ^ 2)
  obtain ⟨w, x, z, u⟩ := v n
  --> w : List ℕ;  x : WF w 0 n;  z : ∀ (s : ℕ → ℝ), Sat w s s;  u : XS w 0 ≤ B ^ (n + 1)
  refine (row F n _ w 0 x).mono (fun h _ => ⟨_, z _⟩) ?_
  --> ⊢ ↑(2 ^ (n + 3) * ↑S1 ^ (lev 0 + 2 * n) * (2 ^ 76 * ↑(N 0) * lam ^ n) ^ (n + 3)) * XS w 0 ≤ … * ↑lam ^ (n + 4) ^ 2
  push_cast
  --> ⊢ 2 ^ (n + 3) * ↑S1 ^ (lev 0 + 2 * n) * (2 ^ 76 * ↑(N 0) * ↑lam ^ n) ^ (n + 3) * XS w 0 ≤ …
  generalize hM : (2 : ℝ) ^ 76 * N 0 = M
  --> M : ℝ;  hM : 2 ^ 76 * ↑(N 0) = M
  --> ⊢ 2 ^ (n + 3) * ↑S1 ^ (lev 0 + 2 * n) * (M * ↑lam ^ n) ^ (n + 3) * XS w 0 ≤ (2 * ↑S1 ^ (lev 0 + 2) * M * B) ^ (n + 4) * ↑lam ^ (n + 4) ^ 2
  have : 1 ≤ M := by linarith
  grw [u, mul_pow _ B, mul_pow (2 * _), mul_pow 2, mul_pow _ (_ ^ n), ← pow_mul, ← pow_mul, ← mul_assoc, mul_right_comm _ (B ^ _)]
  --> ⊢ 2 ^ (n + 3) * ↑S1 ^ (lev 0 + 2 * n) * M ^ (n + 3) * ↑lam ^ (n * (n + 3)) * B ^ (n + 1) ≤ 2 ^ (n + 4) * ↑S1 ^ ((lev 0 + 2) * (n + 4)) * M ^ (n + 4) * ↑lam ^ (n + 4) ^ 2 * B ^ (n + 4)
  gcongr ?_ * ?_ * ?_ * ?_ * ?_ <;> refine pow_le_pow_right₀ (by linarith) (by nlinarith [Nat.zero_le (lev 0 * n)])

end
end AO

theorem main : Facts → Upper (1.747596621632) :=
  fun F => (AO.upper F).trans F.2.2.2.2.2.1

end
```
